# Confined CH₂B₂: bounds proved in Lean

## Problem

I want rigorous lower and upper bounds on the ground-state energy of the molecule CH₂B₂ (SMILES B=C=B) under confinement, in hartree. A hard wall, on which the wave function vanishes, keeps the electrons inside an endless tube of radius 2.2 bohr about the z axis. Otherwise the Hamiltonian is the nonrelativistic Coulomb one, with fixed point nuclei, and the energy includes their repulsion. The Lean file below gives their positions in bohr.

## Result

The exact value is between -99.526 and -83.98. The bounds differ by 16% of the size of the lower one.

## The claim in Lean 4

```lean
import Mathlib

open MeasureTheory

abbrev Space := EuclideanSpace ℝ (Fin 3)

/-- `N` quantum particles: their masses, their potential energy, and a condition on their wave function. -/
structure Particles (N : ℕ) where
  mass : Fin N → ℝ
  potential : (Fin N → Space) → ℝ
  Allowed : ((Fin N → Space) → ℝ) → Prop

def Particles.IsState {N : ℕ} (S : Particles N) (ψ : (Fin N → Space) → ℝ) : Prop :=
  ContDiff ℝ (⊤ : ℕ∞) ψ ∧ HasCompactSupport ψ ∧ S.Allowed ψ ∧ ∫ x, ψ x ^ 2 = 1

noncomputable def kinetic {N : ℕ} (mass : Fin N → ℝ) (ψ : (Fin N → Space) → ℝ)
    (x : Fin N → Space) : ℝ :=
  ∑ i, ∑ k, fderiv ℝ ψ x (Pi.single i (EuclideanSpace.single k 1)) ^ 2 / (2 * mass i)

noncomputable def Particles.energy {N : ℕ} (S : Particles N) (ψ : (Fin N → Space) → ℝ) : ℝ :=
  ∫ x, (kinetic S.mass ψ x + S.potential x * ψ x ^ 2)

noncomputable def Particles.groundEnergy {N : ℕ} (S : Particles N) : ℝ :=
  sInf (S.energy '' {ψ | S.IsState ψ})

/-- The Pauli principle for electrons, of which the first `up` have spin up and the rest spin down. -/
def Pauli {N : ℕ} (up : ℕ) (ψ : (Fin N → Space) → ℝ) : Prop :=
  ∀ i j : Fin N, i ≠ j → (i.val < up ↔ j.val < up) → ∀ x, ψ (x ∘ Equiv.swap i j) = -ψ x

/-- The Coulomb energy of electrons at `x`, among nuclei given as (charge, position). -/
noncomputable def coulomb {N : ℕ} (nuclei : List (ℝ × Space)) (x : Fin N → Space) : ℝ :=
  ∑ i, ((∑ j ∈ Finset.Iio i, 1 / ‖x i - x j‖) - (nuclei.map fun n => n.1 / ‖x i - n.2‖).sum)

/-- The Coulomb repulsion of the nuclei, with each pair counted once. -/
noncomputable def nuclearRepulsion : List (ℝ × Space) → ℝ
  | [] => 0
  | n :: rest => (rest.map fun m => n.1 * m.1 / ‖n.2 - m.2‖).sum + nuclearRepulsion rest

/-- `N` electrons, `up` of them with spin up, among fixed nuclei. -/
noncomputable def molecule (N up : ℕ) (nuclei : List (ℝ × Space)) : Particles N where
  mass _ := 1
  potential x := coulomb nuclei x + nuclearRepulsion nuclei
  Allowed := Pauli up

/-- The same particles, with a further condition on their wave function. -/
def Particles.restrict {N : ℕ} (S : Particles N) (P : ((Fin N → Space) → ℝ) → Prop) : Particles N :=
  { S with Allowed := fun ψ => S.Allowed ψ ∧ P ψ }

/-- The same particles, with `V` added to their potential energy. -/
def Particles.perturb {N : ℕ} (S : Particles N) (V : (Fin N → Space) → ℝ) : Particles N :=
  { S with potential := fun x => S.potential x + V x }

/-- The energy levels, by the min-max principle. They are counted from 0, with multiplicity. -/
noncomputable def Particles.level {N : ℕ} (S : Particles N) (k : ℕ) : ℝ :=
  sInf {E | ∃ ψ : Fin (k + 1) → (Fin N → Space) → ℝ, ∀ c : Fin (k + 1) → ℝ, ∑ a, c a ^ 2 = 1 →
    S.IsState (∑ a, c a • ψ a) ∧ S.energy (∑ a, c a • ψ a) ≤ E}

noncomputable def mean {N : ℕ} (f ψ : (Fin N → Space) → ℝ) : ℝ :=
  ∫ x, f x * ψ x ^ 2

/-- The value of `A` in the ground state, or its least value if there are several: the lower limit of
`A ψ` as the energy of `ψ` tends to the lowest. -/
noncomputable def Particles.groundValue {N : ℕ} (S : Particles N) (A : ((Fin N → Space) → ℝ) → ℝ) : ℝ :=
  sSup {a | ∃ ε > 0, ∀ ψ, S.IsState ψ → S.energy ψ ≤ S.groundEnergy + ε → a ≤ A ψ}

/-- The same particles, kept inside `region` by a hard wall. -/
def Particles.confine {N : ℕ} (S : Particles N) (region : Set Space) : Particles N :=
  S.restrict fun ψ => ∀ x, ψ x ≠ 0 → ∀ i, x i ∈ region

noncomputable def nuclei : List (ℝ × Space) :=
  [(5, !₂[0, 0, -2.57]), (6, !₂[0, 0, 0]), (5, !₂[0, 0, 2.57]),
   (1, !₂[0, 0, -4.794]), (1, !₂[0, 0, 4.794])]

def region : Set Space :=
  {r | r 0 ^ 2 + r 1 ^ 2 < 2.2 ^ 2}

noncomputable def quantity : ℝ :=
  ((molecule 18 9 nuclei).confine region).groundEnergy

def Claim (bound : ℝ) : Prop :=
  bound ≤ quantity
```

## Numerical facts

These assertions were checked in ball arithmetic. The proof assumes them, as the proposition `Facts` about exact real numbers, with their definitions in the namespace `Numerics`. A body of `...` stands for an array in the certificate.

```python
# Left out here: 72 repetitive lines, which define qm_gauss_derivative, qm_gauss_coefficient, qm_boys_down, qm_hermite_coulomb, qm_expansion, qm_product, qm_overlap, qm_slopes, qm_triple, nR, nZ, nQ and more.

def sel(j: Nat, i: Nat) -> Nat: ...
def FF(m: Nat, a: Nat, j: Nat, i: Nat) -> Real: ...
def Sa(m: Nat, j: Nat, i: Nat) -> Real: ...
def Sb(m: Nat, j: Nat, a: Nat, i: Nat) -> Real: ...
def nuZ(a: Nat) -> Real:
    return real(5) if a==0 else real(6) if a==1 else real(5) if a==2 else real(1)
def nuP(a: Nat) -> Real:
    return real(-2.57) if a==0 else real(0) if a==1 else real(2.57) if a==2 else real(-4.794) if a==3 else real(4.794)
def nuX(a: Nat, k: Nat) -> Real:
    return nuP(a) if k==2 else real(0)
Enn=sum(nuZ(a)*nuZ(b)/sqrt(sum((nuX(a,k)-nuX(b,k))**2 for k in range(3))) for a in range(5) for b in range(a))
def hZ(j: Nat) -> Real:
    return gz(j+1)-gz(j)
def mR(i: Nat) -> Real:
    return (gr(i+1)**2-gr(i)**2)/2
def zC(j: Nat) -> Real:
    return (gz(j+1)+gz(j))/2
def rC(i: Nat) -> Real:
    return (gr(i+1)**2+gr(i)**2)/2
kS=sqrt(pi)/2
kT=0.000000001
def fb(x: Real) -> Real:
    return kS*erf(sqrt(x))/sqrt(x) if kT<x else boys(0,x)
def sof(u: Real, q: Real) -> Real:
    return 2*u/sqrt(pi)*fb(u**2*q)
def sof1(u: Real, q: Real) -> Real:
    return -(2*u/sqrt(pi)*u**2*boys(1,u**2*q))
def qC(j: Nat, i: Nat, p: Real) -> Real:
    return rC(i)+(zC(j)-p)**2
def dLo(j: Nat, i: Nat, p: Real) -> Real:
    return sqrt(max(gr(i)**2+max(abs(zC(j)-p)-hZ(j)/2,0)**2,0.00004**2))
def dHi(j: Nat, i: Nat, p: Real) -> Real:
    return sqrt(max(gr(i+1)**2+(abs(zC(j)-p)+hZ(j)/2)**2,0.00004**2))
def ch1(a: Real, b: Real) -> Real:
    return 1/(a*b*(a+b))
def ch0(a: Real, b: Real, q: Real) -> Real:
    return (q-(a**2+a*b+b**2))*ch1(a,b)
@table(nZ()+1,nR()+1,nQ())
def slC(j: Nat, i: Nat, a: Nat) -> Real:
    return cq(a)*sof1(1/sqrt(wid(sel(j,i))+cw(a)),qC(j,i,cp(a)))
def slN(j: Nat, i: Nat, a: Nat) -> Real:
    return nuZ(a)*ch1(dLo(j,i,nuP(a)),dHi(j,i,nuP(a)))
@table(nZ()+1,nR()+1)
def v0(j: Nat, i: Nat) -> Real:
    return sum(cq(a)*sof(1/sqrt(wid(sel(j,i))+cw(a)),qC(j,i,cp(a))) for a in range(nQ()))+sum(nuZ(a)*ch0(dLo(j,i,nuP(a)),dHi(j,i,nuP(a)),qC(j,i,nuP(a))) for a in range(5))-1/sqrt(2*pi*wid(sel(j,i)))+0.43
@table(nZ()+1,nR()+1)
def v1(j: Nat, i: Nat) -> Real:
    return sum(slC(j,i,a) for a in range(nQ()))+sum(slN(j,i,a) for a in range(5))
@table(nZ()+1,nR()+1)
def v2(j: Nat, i: Nat) -> Real:
    return sum(slC(j,i,a)*(2*(zC(j)-cp(a))) for a in range(nQ()))+sum(slN(j,i,a)*(2*(zC(j)-nuP(a))) for a in range(5))
def tg(i: Nat) -> Real:
    return 1/gr(i+1)**2 if i==0 else 1/rC(i)
def w0(m: Nat, j: Nat, i: Nat) -> Real:
    return v0(j,i)+min(v1(j,i),0)*(hZ(j)/2)**2+0.49928*real(m)*(2*tg(i)-tg(i)**2*rC(i))
def w1(m: Nat, j: Nat, i: Nat) -> Real:
    return v1(j,i)-0.49928*real(m)*tg(i)**2
def osc(m: Nat, j: Nat, i: Nat) -> Real:
    return abs(w1(m,j,i))*mR(i)+abs(v2(j,i))*(hZ(j)/2)
def eps(m: Nat, j: Nat, i: Nat) -> Real: ...
def lam(m: Nat, j: Nat, i: Nat) -> Real:
    return max(0,osc(m,j,i)/eps(m,j,i)+osc(m,j,i)-w0(m,j,i))
def kZ(m: Nat, j: Nat, i: Nat) -> Real:
    return 0.49928-lam(m,j,i)*(hZ(j)/pi)**2
def kR(m: Nat, j: Nat, i: Nat) -> Real:
    return 0.49928-lam(m,j,i)*(gr(i+1)/gr(i)*((gr(i+1)-gr(i))/pi)**2 if 0<gr(i) else gr(i+1)**2)
def dg(m: Nat, j: Nat, i: Nat) -> Real:
    return (w0(m,j,i)-osc(m,j,i)*eps(m,j,i))*(hZ(j)*mR(i))
def rA(i: Nat) -> Real:
    return ((gr(i+1)-gr(i))**2/2+(gr(i+1)-gr(i))**3/(6*gr(i)))/mR(i)
def rB(i: Nat) -> Real:
    return ((gr(i+1)-gr(i))**2/2-(gr(i+1)-gr(i))**3/(6*gr(i+1)))/mR(i)
@table(2,nZ()+1,nR())
def cR(m: Nat, j: Nat, i: Nat) -> Real:
    return hZ(j)*(1/(rB(i)/kR(m,j,i)+rA(i+1)/kR(m,j,i+1)))
@table(2,nZ(),nR()+1)
def cZ(m: Nat, j: Nat, i: Nat) -> Real:
    return mR(i)*(1/(hZ(j)/2/kZ(m,j,i)+hZ(j+1)/2/kZ(m,j+1,i)))
nS=nR()+1+7
def SS(m: Nat, j: Nat, p: Nat, q: Nat) -> Real:
    a=q if p<q else p
    b=p if p<q else q
    return Sa(m,j,a*(a+1)//2+b) if a<nR()+1 else Sb(m,j,a-(nR()+1),b)
def gg(m: Nat, j: Nat, i: Nat) -> Real:
    return (cZ(m,j,i) if j<nZ() else 1) if i<nR()+1 else 10000000
@table(2,nZ()+1,nS,nS)
def GG(m: Nat, j: Nat, i: Nat, k: Nat) -> Real:
    return (real(1) if k==i else 0)+(0 if i<nR()+1 else FF(m,i-(nR()+1),j,k)*(hZ(j)*mR(k)) if k<nR()+1 else 0)
def dif(i: Nat, k: Nat) -> Real:
    return (real(1) if k==i+1 else 0)-(real(1) if k==i else 0)
def AA(m: Nat, j: Nat, p: Nat, q: Nat) -> Real:
    return SS(m,j,p,q)+((dg(m,j,p) if p<nR()+1 else 0) if p==q else 0)+sum(cR(m,j,i)*(dif(i,p)*dif(i,q)) for i in range(nR()))+sum(gg(m,j,i)*(GG(m,j,i,p)*GG(m,j,i,q)) for i in range(nS))
def AF(m: Nat, j: Nat, p: Nat, q: Nat) -> Real:
    return SS(m,j,p,q)+((dg(m,j,p) if p<nR()+1 else 0) if p==q else 0)+sum(cR(m,j,i)*(dif(i,p)*dif(i,q)) if p==i or p==i+1 else 0 for i in range(nR()))+sum(gg(m,j,i)*(GG(m,j,i,p)*GG(m,j,i,q)) if p==i or nR()<i else 0 for i in range(nS))
def BB(m: Nat, j: Nat, p: Nat, q: Nat) -> Real:
    return (gg(m,j,p) if p==q else 0)-SS(m,j+1,p,q)
def CC(m: Nat, j: Nat, p: Nat, q: Nat) -> Real:
    return gg(m,j,q)*GG(m,j,q,p)
def trc(m: Nat) -> Real:
    return sum(FF(m,a,j,i)**2*(hZ(j)*mR(i)) for a in range(7) for j in range(nZ()+1) for i in range(nR()+1))
JJ=sum(cq(a)*sof(1/sqrt(cw(a)+cw(b)),(cp(a)-cp(b))**2)*cq(b) for a in range(nQ()) for b in range(nQ()))
assert gr(0)==0 and gz(0)<-55 and 55<gz(nZ()+1) and 55<gr(nR()+1) and 1/sqrt(2*pi*wid(0))<0.01
assert all(gr(i)<gr(i+1) and 0<=gr(i) for i in range(nR()+1))
assert all(gz(j)<gz(j+1) for j in range(nZ()+1))
assert all(0<cq(a) and 0<cw(a) for a in range(nQ()))
assert all(0<wid(a) for a in range(250))
assert all(sel(j,i)<250 and osc(4,j,i)<=w0(4,j,i) for j in range(nZ()+1) for i in range(nR()+1))
assert all(0<eps(m,j,i) and 0<kZ(m,j,i) and 0<kR(m,j,i) for m in range(2) for j in range(nZ()+1) for i in range(nR()+1))
assert all(psd(nR()+1,lambda p,q: -SS(m,0,p,q)) and psd(nS,lambda p,q: SS(m,nZ()+1,p,q)+((0 if p<nR()+1 else real(1)) if p==q else 0)) for m in range(2))
assert all(psd(nS+nS,lambda p,q: (AF(m,j,p,q) if q<nS else CC(m,j,p,q-nS)) if p<nS else (CC(m,j,q,p-nS) if q<nS else BB(m,j,p-nS,q-nS))) for m in range(2) for j in range(nZ()+1))
ELow=Enn-JJ/2-18*0.43-2*(trc(0)+2*trc(1))

def nB() -> Nat: ...
def nP() -> Nat: ...
def ba(p: Nat) -> Real: ...
def bA(p: Nat, k: Nat) -> Real: ...
def pe(p: Nat) -> Real: ...
def pm(p: Nat, k: Nat) -> Real: ...
def ix(p: Nat, q: Nat) -> Nat: ...
def par(p: Nat, q: Nat) -> Nat: ...
def co(i: Nat, p: Nat) -> Real: ...
def sx(p: Nat) -> Real: ...
def sy(p: Nat) -> Real: ...
def rin() -> Real: ...
def slo() -> Real: ...
@table(nP(),3)
def pc(p: Nat, k: Nat) -> Real:
    return pm(p,k)/pe(p)
@table(nB(),nB())
def oS(p: Nat, q: Nat) -> Real:
    return prod(qm_overlap(ba(p),bA(p,k),0,ba(q),bA(q,k),0) for k in range(3))
@table(nB(),nB())
def oT(p: Nat, q: Nat) -> Real:
    return sum(prod(qm_slopes(ba(p),bA(p,j),0,ba(q),bA(q,j),0) if j==k else qm_overlap(ba(p),bA(p,j),0,ba(q),bA(q,j),0) for j in range(3))/2 for k in range(3))
@table(nB(),nB())
def oK(p: Nat, q: Nat) -> Real:
    return exp(-(ba(p)*ba(q)/(ba(p)+ba(q)))*sum((bA(p,k)-bA(q,k))**2 for k in range(3)))
@table(9,9)
def oW(i: Nat, j: Nat) -> Real:
    return sum(co(j,p)*sum(oS(p,q)*co(i,q) for q in range(nB())) for p in range(nB()))-sum(oW(k,j)*oW(k,i)/oW(k,k) for k in range(i))
@table(9,nB())
def oU(i: Nat, p: Nat) -> Real:
    return (co(i,p)-sum(oW(k,i)/sqrt(oW(k,k))*oU(k,p) for k in range(i)))/sqrt(oW(i,i))
@table(9,9,nP())
def oD(i: Nat, j: Nat, a: Nat) -> Real:
    return sum(oU(i,p)*oU(j,par(a,p))*oK(p,par(a,p)) if par(a,p)<nB() and ix(p,par(a,p))==a else 0 for p in range(nB()))
kP=pi
kQ=2*pi**2
def eri(a: Nat, b: Nat) -> Real:
    return kQ*sqrt(kP/(pe(a)+pe(b)))/(pe(a)*pe(b))*fb(pe(a)*pe(b)/(pe(a)+pe(b))*((pc(a,0)-pc(b,0))**2+(pc(a,1)-pc(b,1))**2+(pc(a,2)-pc(b,2))**2))
@table(nP(),9,9)
def oE(a: Nat, i: Nat, j: Nat) -> Real:
    return oD(i,j,a)
@table(nP())
def oR(a: Nat) -> Real:
    return sum(oD(i,i,a) for i in range(9))
def two(a: Nat, b: Nat) -> Real:
    return eri(a,b)*(2*oR(a)*oR(b)-sum(oE(a,i,i)*oE(b,i,i)+2*sum(oE(a,i,j)*oE(b,i,j) for j in range(i)) for i in range(9)))
def att(a: Nat, p: Real) -> Real:
    return 2*pi/pe(a)*boys(0,pe(a)*(pc(a,0)**2+pc(a,1)**2+(pc(a,2)-p)**2))
def gI(e: Real, c: Real, a: Real, b: Real) -> Real:
    return sqrt(pi)/2/sqrt(e)*(erf(sqrt(e)*(b-c))-erf(sqrt(e)*(a-c)))
def stI(a: Nat, s: Nat) -> Real:
    return gI(pe(a),pc(a,0),sx(s),sx(s+1))*gI(pe(a),pc(a,1),-sy(s),sy(s))*sqrt(pi/pe(a))
Nin=sum(oR(a)*stI(a,s) for s in range(400) for a in range(nP()))
Ekin=sum(oU(i,p)*oT(p,q)*oU(i,q) for i in range(9) for p in range(nB()) for q in range(nB()))
Eatt=sum(oR(a)*(-sum(nuZ(n)*att(a,nuP(n)) for n in range(5))) for a in range(nP()))
Etwo=sum(two(a,a)+2*sum(two(a,b) for b in range(a)) for a in range(nP()))
assert all(0<ba(p) for p in range(nB()))
assert all(0<pe(p) for p in range(nP()))
assert all(ix(p,q)<nP() and par(ix(p,q),p)==q and pe(ix(p,q))==ba(p)+ba(q) and all(pm(ix(p,q),k)==ba(p)*bA(p,k)+ba(q)*bA(q,k) for k in range(3)) for p in range(nB()) for q in range(nB()))
assert all(0<oW(i,i) for i in range(9))
assert all(sx(s)<sx(s+1) and 0<sy(s) and sx(s)**2+sy(s)**2<rin()**2 and sx(s+1)**2+sy(s)**2<rin()**2 for s in range(400))
assert 0<rin() and 0<slo() and pi/2<slo()*(2.2-rin())

assert -99.526<show(ELow) and ELow<-83.98 and show(Enn+2*(Ekin+Eatt)+Etwo+(slo()**2/2+(-83.98)-ELow)*(18-2*Nin))<-83.98
```

The certificate's arrays, by value or by size: nB = 725; nP = 20418; nR = 95; nZ = 569; nQ = 100; gr: 97; gz: 571; cq: 100; cp: 100; cw: 100; wid: 250; sel: 570 × 96; FF: 2 × 7 × 570 × 96; eps: 2 × 570 × 96; Sa: 2 × 571 × 4656; Sb: 2 × 571 × 7 × 103; ba: 725; bA: 725 × 3; pe: 20418; pm: 20418 × 3; ix: 725 × 725; par: 20418 × 725; co: 9 × 725; sx: 401; sy: 400; rin = 2.058170035394413; slo = 11.075207776473237.

The calls to `show` printed:

```text
[-99.52498410917528904456875 +/- 1.26e-15]
[-84.12100791525877570287140 +/- 1.76e-12]
```

## Proof

Comments that start with `-->` or `/->` are Lean's own output: what is new in the first goal and its hypotheses before the next tactic, apart from very long entries. In them, … is a subterm that hasn't changed since that goal or hypothesis was last shown.

```lean
-- Left out here: 1207 repetitive declarations (Config, unit, unitOf, …, hylleraas).
section
noncomputable section
namespace W
open QM Real Finset
structure Cell where
  a : ℝ
  b : ℝ
  p : ℕ
def Cell.I (C : Cell) (f : ℝ → ℝ) : ℝ := ∫ x in Set.Icc C.a C.b, x^C.p * f x
def Cell.Ok (C : Cell) : Prop := ∀ x ∈ Set.Icc C.a C.b, 0  ≤  x^C.p
variable {C D : Cell} {f g : ℝ → ℝ}
@[fun_prop] lemma Icont {X : Type} [TopologicalSpace X] [FirstCountableTopology X] [LocallyCompactSpace X] {f : X → ℝ → ℝ} (h : Continuous fun p : X × ℝ => f p.1 p.2) : Continuous fun x => C.I (f x) :=
  continuous_parametric_integral_of_continuous (f:=fun x y => y^C.p*f x y) ((continuous_snd.pow _).mul h) isCompact_Icc
lemma Iint (hf : Continuous f) : IntegrableOn (fun x => x^C.p*f x) (Set.Icc C.a C.b) := Continuous.integrableOn_Icc (by fun_prop)
lemma Iadd (hf : Continuous f) (hg : Continuous g) : C.I (fun x => f x+g x)=C.I f+C.I g := by
  simp only [Cell.I,mul_add]; /-> ⊢ ∫ (x : ℝ) in Set.Icc C.a C.b, x ^ C.p * f x + x ^ C.p * g x = (∫ (x : ℝ) in Set.Icc C.a C.b, x ^ C.p * f x) + ∫ (x : ℝ) in Set.Icc C.a C.b, x ^ C.p * g x -/ exact integral_add (Iint hf) (Iint hg)
lemma Isub (hf : Continuous f) (hg : Continuous g) : C.I (fun x => f x-g x)=C.I f-C.I g := by
  simp only [Cell.I,mul_sub]; /-> ⊢ ∫ (x : ℝ) in Set.Icc C.a C.b, x ^ C.p * f x - x ^ C.p * g x = (∫ (x : ℝ) in Set.Icc C.a C.b, x ^ C.p * f x) - ∫ (x : ℝ) in Set.Icc C.a C.b, x ^ C.p * g x -/ exact integral_sub (Iint hf) (Iint hg)
lemma Imul (c : ℝ) : C.I (fun x => c*f x)=c*C.I f := by
  simp only [Cell.I,mul_left_comm _ c,integral_const_mul]
def Cell.M (C : Cell) : ℝ := ∫ x in Set.Icc C.a C.b, x^C.p
lemma Iconst (c : ℝ) : C.I (fun _ => c)=C.M*c := by simp only [Cell.I,Cell.M,integral_mul_const]
lemma Imono (o : C.Ok) (h : ∀ x ∈ Set.Icc C.a C.b, f x  ≤  g x) (hf : Continuous f := by fun_prop) (hg : Continuous g := by fun_prop) : C.I f  ≤  C.I g :=
  setIntegral_mono_on (Iint hf) (Iint hg) measurableSet_Icc fun x hx => mul_le_mul_of_nonneg_left (h x hx) (o x hx)
lemma Ipos (o : C.Ok) (h : ∀ x, 0  ≤  f x) : 0  ≤  C.I f := setIntegral_nonneg measurableSet_Icc fun x hx => mul_nonneg (o x hx) (h x)
macro "ilin" l:(Lean.Parser.Tactic.location)? : tactic => `(tactic| simp (disch := fun_prop) only [Iadd,Isub,Imul,Iconst] $[$l]?)
abbrev C2 (f : ℝ → ℝ → ℝ) := Continuous fun p : ℝ × ℝ => f p.1 p.2
lemma Iswap (C D : Cell) (f : ℝ → ℝ → ℝ) (h : Continuous fun p : ℝ × ℝ => f p.1 p.2 := by fun_prop) : C.I (fun x => D.I fun y => f x y)=D.I fun y => C.I fun x => f x y := by
  simp only [Cell.I,← integral_const_mul]
  --> ⊢ ∫ (x : ℝ) in Set.Icc C.a C.b, ∫ (a : ℝ) in Set.Icc D.a D.b, x ^ C.p * (a ^ D.p * f x a) = ∫ (x : ℝ) in Set.Icc D.a D.b, ∫ (a : ℝ) in Set.Icc C.a C.b, x ^ D.p * (a ^ C.p * f a x)
  rw [integral_integral_swap]
  --> ⊢ ∫ (y : ℝ) in Set.Icc D.a D.b, ∫ (x : ℝ) in Set.Icc C.a C.b, x ^ C.p * (y ^ D.p * f x y) = …
  · simp only [mul_left_comm]
  --> ⊢ Integrable (Function.uncurry fun x a => x ^ C.p * (a ^ D.p * f x a)) ((volume.restrict (Set.Icc C.a C.b)).prod (volume.restrict (Set.Icc D.a D.b)))
  · rw [Measure.prod_restrict]
    --> ⊢ Integrable … ((volume.prod volume).restrict (Set.Icc C.a C.b ×ˢ Set.Icc D.a D.b))
    exact ContinuousOn.integrableOn_compact (isCompact_Icc.prod isCompact_Icc) (Continuous.continuousOn (by unfold Function.uncurry; /-> ⊢ Continuous fun a => (fun x a => x ^ C.p * (a ^ D.p * f x a)) a.1 a.2 -/ fun_prop))
def Der (f g : ℝ → ℝ) := ∀ x, HasDerivAt f (g x) x
lemma Der.c (h : Der f g) : Continuous f := continuous_iff_continuousAt.2 fun x => (h x).continuousAt
lemma Ieq (h : C.a  ≤  C.b) : C.I f=∫ x in C.a..C.b, x^C.p*f x := by
  rw [intervalIntegral.integral_of_le h,Cell.I,integral_Icc_eq_integral_Ioc]
lemma ftc {a b : ℝ} (l : a  ≤  b) (h : Der f g) (hg : Continuous g) : (Cell.mk a b 0).I g=f b-f a := by
  rw [Ieq l]; /-> ⊢ ∫ (x : ℝ) in { a := a, b := b, p := 0 }.a..{ a := a, b := b, p := 0 }.b, x ^ { a := a, b := b, p := 0 }.p * g x = f b - f a -/ simpa using intervalIntegral.integral_eq_sub_of_hasDerivAt (fun x _ => h x) (hg.intervalIntegrable a b)
lemma Ider (C : Cell) (f g : ℝ → ℝ → ℝ) (h : ∀ y, Der (f · y) (g · y)) (hf : Continuous fun p : ℝ × ℝ => f p.1 p.2 := by fun_prop) (hg : Continuous fun p : ℝ × ℝ => g p.1 p.2 := by fun_prop) : Der (fun x => C.I (f x)) fun x => C.I (g x) := by
  intro x
  --> x : ℝ  ⊢ HasDerivAt (fun x => C.I (f x)) ((fun x => C.I (g x)) x) x
  obtain ⟨B,hB⟩ := ((isCompact_closedBall x 1).prod (isCompact_Icc (a:=C.a) (b:=C.b))).exists_bound_of_continuousOn (f:=fun p => p.2^C.p*g p.1 p.2) (Continuous.continuousOn (by fun_prop))
  --> B : ℝ;  hB : ∀ x_1 ∈ Metric.closedBall x 1 ×ˢ Set.Icc C.a C.b, ‖x_1.2 ^ C.p * g x_1.1 x_1.2‖ ≤ B
  refine (hasDerivAt_integral_of_dominated_loc_of_deriv_le (F:=fun x y => y^C.p*f x y) (F':=fun x y => y^C.p*g x y) (bound:=fun _ => B) (Metric.closedBall_mem_nhds x one_pos) (.of_forall fun x => (Iint (by fun_prop)).1) (Iint (by fun_prop)) (Iint (by fun_prop)).1 ?_ continuous_const.integrableOn_Icc (.of_forall fun y x _ => (h y x).const_mul _)).2
  --> ⊢ ∀ᵐ (a : ℝ) ∂volume.restrict (Set.Icc C.a C.b), ∀ x_1 ∈ Metric.closedBall x 1, ‖a ^ C.p * g x_1 a‖ ≤ B
  filter_upwards [ae_restrict_mem measurableSet_Icc] with y hy z hz using hB (z,y) ⟨hz,hy⟩
lemma Ivar (hf : Continuous f) (c : ℝ) : C.I (fun x => (f x-c)^2)=C.I (fun x => f x^2)-2*c*C.I f+C.M*c^2 := by
  simp only [show ∀ x, (f x-c)^2=f x^2-2*c*f x+c^2 from fun x => by ring]; /-> ⊢ (C.I fun x => f x ^ 2 - 2 * c * f x + c ^ 2) = (C.I fun x => f x ^ 2) - 2 * c * C.I f + C.M * c ^ 2 -/ ilin
lemma varle (m : 0<C.M) (hf : Continuous f) (c : ℝ) : C.I (fun x => f x^2)  ≤  C.M⁻¹*C.I f^2+C.I (fun x => (f x-c)^2) := by
  rw [Ivar hf]; field_simp; /-> ⊢ (C.I fun x => f x ^ 2) * C.M ≤ C.I f ^ 2 + C.M * ((C.I fun x => f x ^ 2) - C.I f * 2 * c + C.M * c ^ 2) -/ nlinarith [sq_nonneg (C.I f-C.M*c)]
lemma jensen (o : C.Ok) (m : 0<C.M) (hf : Continuous f) : C.M⁻¹*C.I f^2  ≤  C.I fun x => f x^2 := by
  have := Ipos o fun x => sq_nonneg (f x-C.I f/C.M)
  --> this : 0 ≤ C.I fun x => (f x - C.I f / C.M) ^ 2
  rw [Ivar hf] at this; field_simp at this ⊢; /-> this : 0 * C.M ≤ (C.I fun x => f x ^ 2) * C.M - 2 * C.I f ^ 2 + C.I f ^ 2  ⊢ C.I f ^ 2 ≤ (C.I fun x => f x ^ 2) * C.M -/ nlinarith
def Poi (C : Cell) (P : ℝ) := C.Ok ∧ 0<C.M ∧ 0 ≤ P ∧ ∀ f g, Der f g → Continuous g → C.I (fun x => f x^2)  ≤  C.M⁻¹*C.I f^2+P*C.I fun x => g x^2
variable {a b : ℝ}
lemma ok0 : (Cell.mk a b 0).Ok := fun x _ => by simp
lemma ok1 (h : 0 ≤ a) : (Cell.mk a b 1).Ok := fun x hx => by simpa using h.trans hx.1
lemma M0 (h : a ≤ b) : (Cell.mk a b 0).M=b-a := by simp [Cell.M,h]
lemma M1 (h : a ≤ b) : (Cell.mk a b 1).M=(b^2-a^2)/2 := by
  rw [← mul_one (Cell.M _),← Iconst,Ieq h]; /-> ⊢ ∫ (x : ℝ) in { a := a, b := b, p := 1 }.a..{ a := a, b := b, p := 1 }.b, x ^ { a := a, b := b, p := 1 }.p * 1 = (b ^ 2 - a ^ 2) / 2 -/ simp
lemma I1 : (Cell.mk a b 1).I f=(Cell.mk a b 0).I fun x => x*f x := by simp [Cell.I]
lemma poi0 (h : a<b) : Poi ⟨a,b,0⟩ (((b-a)/π)^2) := by
  have p := sub_pos.2 h
  --> p : 0 < b - a
  refine ⟨ok0,by rwa [M0 h.le],sq_nonneg _,fun f g d c => ?_⟩
  --> f g : ℝ → ℝ;  d : Der f g;  c : Continuous g
  --> ⊢ ({ a := a, b := b, p := 0 }.I fun x => f x ^ 2) ≤ { a := a, b := b, p := 0 }.M⁻¹ * { a := a, b := b, p := 0 }.I f ^ 2 + ((b - a) / π) ^ 2 * { a := a, b := b, p := 0 }.I fun x => g x ^ 2
  have e : deriv f=g := funext fun x => (d x).deriv
  have := (expands_cosine_interval h (contDiff_one_iff_deriv.2 ⟨fun x => (d x).differentiableAt,e ▸ c⟩)).le (E:=(1*π/(b-a))^2) {0} (fun m hm => by
    --> m : ℕ;  hm : m ∉ {0}  ⊢ (1 * π / (b - a)) ^ 2 ≤ (↑m * π / (b - a)) ^ 2
    have : (1:ℝ) ≤ m := by simp at hm ⊢; /-> hm : ¬m = 0  ⊢ 1 ≤ m -/ omega
    gcongr)
  --> this : ((1 * π / (b - a)) ^ 2 * ∫ (x : ℝ) in Set.Ico a b, f x ^ 2) - ∑ m ∈ {0}, ((1 * π / (b - a)) ^ 2 - (↑m * π / (b - a)) ^ 2) * (∫ (x : ℝ) in Set.Ico a b, cosineMode a b m x * f x) ^ 2 ≤ ∫ (x : ℝ) in Set.Ico a b, deriv f x ^ 2
  rw [M0 h.le]
  --> ⊢ … ≤ (b - a)⁻¹ * { a := a, b := b, p := 0 }.I f ^ 2 + …
  simp [e,cosineMode,integral_const_mul,mul_pow,sq_sqrt p.le,Cell.I,integral_Icc_eq_integral_Ico] at this ⊢
  --> this : (π / (b - a)) ^ 2 * ∫ (x : ℝ) in Set.Ico a b, f x ^ 2 ≤ (∫ (x : ℝ) in Set.Ico a b, g x ^ 2) + (π / (b - a)) ^ 2 * ((b - a)⁻¹ * (∫ (a : ℝ) in Set.Ico a b, f a) ^ 2)
  --> ⊢ ∫ (x : ℝ) in Set.Ico a b, f x ^ 2 ≤ (b - a)⁻¹ * (∫ (x : ℝ) in Set.Ico a b, f x) ^ 2 + ((b - a) / π) ^ 2 * ∫ (x : ℝ) in Set.Ico a b, g x ^ 2
  field_simp at this ⊢; /-> this : π ^ 2 * (b - a) * ∫ (x : ℝ) in Set.Ico a b, f x ^ 2 ≤ ((b - a) ^ 3 * ∫ (x : ℝ) in Set.Ico a b, g x ^ 2) + π ^ 2 * (∫ (a : ℝ) in Set.Ico a b, f a) ^ 2  ⊢ π ^ 2 * (b - a) * ∫ (x : ℝ) in Set.Ico a b, f x ^ 2 ≤ π ^ 2 * (∫ (a : ℝ) in Set.Ico a b, f a) ^ 2 + (b - a) ^ 3 * ∫ (x : ℝ) in Set.Ico a b, g x ^ 2 -/ linarith
lemma poi1 (z : 0 ≤ a) (h : a<b) : Poi ⟨a,b,1⟩ (if 0<a then b/a*((b-a)/π)^2 else b^2) := by
  have m : 0<(Cell.mk a b 1).M := by rw [M1 h.le]; /-> ⊢ 0 < (b ^ 2 - a ^ 2) / 2 -/ nlinarith
  have hb := z.trans_lt h
  --> hb : 0 < b
  refine ⟨ok1 z,m,by positivity,fun f g d c => ?_⟩
  --> f g : ℝ → ℝ;  d : Der f g;  c : Continuous g
  --> ⊢ ({ a := a, b := b, p := 1 }.I fun x => f x ^ 2) ≤ { a := a, b := b, p := 1 }.M⁻¹ * { a := a, b := b, p := 1 }.I f ^ 2 + … * { a := a, b := b, p := 1 }.I fun x => g x ^ 2
  have cf := d.c
  --> cf : Continuous f
  split_ifs with ha
  --> ha : 0 < a  ⊢ … ≤ … + b / a * ((b - a) / π) ^ 2 * …
  · refine (varle m cf ((Cell.mk a b 0).I f/(Cell.mk a b 0).M)).trans (add_le_add le_rfl ?_)
    --> ⊢ ({ a := a, b := b, p := 1 }.I fun x => (f x - { a := a, b := b, p := 0 }.I f / { a := a, b := b, p := 0 }.M) ^ 2) ≤ …
    obtain ⟨-,m0,-,P⟩ := poi0 h
    --> m0 : 0 < { a := a, b := b, p := 0 }.M
    --> P : ∀ (f g : ℝ → ℝ), Der f g → Continuous g → ({ a := a, b := b, p := 0 }.I fun x => f x ^ 2) ≤ { a := a, b := b, p := 0 }.M⁻¹ * { a := a, b := b, p := 0 }.I f ^ 2 + ((b - a) / π) ^ 2 * { a := a, b := b, p := 0 }.I fun x => g x ^ 2
    specialize P f g d c
    --> P : ({ a := a, b := b, p := 0 }.I fun x => f x ^ 2) ≤ { a := a, b := b, p := 0 }.M⁻¹ * { a := a, b := b, p := 0 }.I f ^ 2 + ((b - a) / π) ^ 2 * { a := a, b := b, p := 0 }.I fun x => g x ^ 2
    rw [I1,I1]
    --> ⊢ ({ a := a, b := b, p := 0 }.I fun x => x * …) ≤ b / a * ((b - a) / π) ^ 2 * { a := a, b := b, p := 0 }.I fun x => x * g x ^ 2
    have h2 := Imono (@ok0 a b) (f:=fun x => a*g x^2) (g:=fun x => x*g x^2) (fun x hx => by gcongr; /-> x : ℝ;  hx : x ∈ Set.Icc { a := a, b := b, p := 0 }.a { a := a, b := b, p := 0 }.b  ⊢ a ≤ x -/ exact hx.1)
    --> h2 : ({ a := a, b := b, p := 0 }.I fun x => a * g x ^ 2) ≤ { a := a, b := b, p := 0 }.I fun x => x * g x ^ 2
    have h1 (k) := Imono (@ok0 a b) (f:=fun x => x*(f x-k)^2) (g:=fun x => b*(f x-k)^2) (fun x hx => by gcongr; /-> k x : ℝ;  hx : x ∈ Set.Icc { a := a, b := b, p := 0 }.a { a := a, b := b, p := 0 }.b  ⊢ x ≤ b -/ exact hx.2)
    --> h1 : ∀ (k : ℝ), ({ a := a, b := b, p := 0 }.I fun x => x * (f x - k) ^ 2) ≤ { a := a, b := b, p := 0 }.I fun x => b * (f x - k) ^ 2
    grw [h1,← h2]; rw [Imul,Imul,Ivar cf]; grw [P]; apply le_of_eq; field_simp; /-> ⊢ ({ a := a, b := b, p := 0 }.I f ^ 2 * π ^ 2 + { a := a, b := b, p := 0 }.M * (b - a) ^ 2 * { a := a, b := b, p := 0 }.I fun x => g x ^ 2) - { a := a, b := b, p := 0 }.I f ^ 2 * π ^ 2 * 2 + { a := a, b := b, p := 0 }.I f ^ 2 * π ^ 2 = { a := a, b := b, p := 0 }.M * (b - a) ^ 2 * { a := a, b := b, p := 0 }.I fun x => g x ^ 2 -/ ring
  --> ha : ¬0 < a  ⊢ … ≤ … + b ^ 2 * …
  · obtain rfl : a=0 := by linarith
    --> ⊢ ({ a := 0, b := b, p := 1 }.I fun x => f x ^ 2) ≤ { a := 0, b := b, p := 1 }.M⁻¹ * { a := 0, b := b, p := 1 }.I f ^ 2 + b ^ 2 * { a := 0, b := b, p := 1 }.I fun x => g x ^ 2
    refine (varle m cf (f b)).trans (add_le_add le_rfl ?_)
    --> ⊢ ({ a := 0, b := b, p := 1 }.I fun x => (f x - f b) ^ 2) ≤ …
    have F := ftc h.le (f:=fun x => x^2*(f x-f b)^2) (g:=fun x => 2*x*(f x-f b)^2+2*x^2*(f x-f b)*g x) (fun x => ((hasDerivAt_pow 2 x).mul (((d x).sub_const _).fun_pow 2)).congr_deriv (by simp; ring)) (by fun_prop)
    --> F : ({ a := 0, b := b, p := 0 }.I fun x => 2 * x * (f x - f b) ^ 2 + 2 * x ^ 2 * (f x - f b) * g x) = b ^ 2 * (f b - f b) ^ 2 - 0 ^ 2 * (f 0 - f b) ^ 2
    rw [← Imul,I1,I1,← sub_nonpos,← Isub (by fun_prop) (by fun_prop)]
    --> ⊢ ({ a := 0, b := b, p := 0 }.I fun x => x * (f x - f b) ^ 2 - x * (b ^ 2 * g x ^ 2)) ≤ 0
    refine le_trans ?_ (F.le.trans (by simp))
    --> ⊢ … ≤ { a := 0, b := b, p := 0 }.I fun x => 2 * x * (f x - f b) ^ 2 + 2 * x ^ 2 * (f x - f b) * g x
    refine Imono ok0 fun x ⟨(p : 0 ≤ x),(q : x ≤ b)⟩ => ?_
    --> x : ℝ;  x✝ : x ∈ Set.Icc { a := 0, b := b, p := 0 }.a { a := 0, b := b, p := 0 }.b;  p : 0 ≤ x
    --> q : x ≤ b
    --> ⊢ x * (f x - f b) ^ 2 - x * (b ^ 2 * g x ^ 2) ≤ 2 * x * (f x - f b) ^ 2 + 2 * x ^ 2 * (f x - f b) * g x
    have : x*(x^2*g x^2)  ≤  x*(b^2*g x^2) := by gcongr
    nlinarith [mul_nonneg p (sq_nonneg (f x-f b+x*g x))]
def Cell.A (C : Cell) (f : ℝ → ℝ) := C.M⁻¹*C.I f
def Flux (C : Cell) (A B : ℝ) (q : Prop) := ∀ f g, Der f g → Continuous g → ∀ s t, (t=0 ∨ q) → 2*s*(f C.b-C.A f)+2*t*(C.A f-f C.a)-s^2*B-t^2*A  ≤  C.I fun x => g x^2
lemma flux (o : C.Ok) (l : C.a ≤ C.b) (q : Prop) (G A B : ℝ → ℝ) (cA : Continuous A) (cB : Continuous B) (dG : Der G fun x => C.M⁻¹*x^C.p) (ga : G C.a=0) (gb : G C.b=1)
 (h : ∀ x ∈ Set.Ioc C.a C.b, 0<x^C.p ∧ 0 ≤ G x ∧ G x ≤ 1 ∧ G x ≤ x^C.p*B x ∧ (q → 1-G x ≤ x^C.p*A x)) : Flux C ((Cell.mk C.a C.b 0).I A) ((Cell.mk C.a C.b 0).I B) q := by
  intro f g d c s t ht
  --> f g : ℝ → ℝ;  d : Der f g;  c : Continuous g;  s t : ℝ;  ht : t = 0 ∨ q
  --> ⊢ 2 * s * (f C.b - C.A f) + 2 * t * (C.A f - f C.a) - s ^ 2 * { a := C.a, b := C.b, p := 0 }.I B - t ^ 2 * { a := C.a, b := C.b, p := 0 }.I A ≤ C.I fun x => g x ^ 2
  have cf := d.c
  --> cf : Continuous f
  have cG := dG.c
  --> cG : Continuous G
  have F := ftc l (f:=fun x => (t+(s-t)*G x)*f x) (g:=fun x => (s-t)*C.M⁻¹*(x^C.p*f x)+(t+(s-t)*G x)*g x) (fun x => ((((dG x).const_mul _).const_add _).mul (d x)).congr_deriv (by ring)) (by fun_prop)
  --> F : ({ a := C.a, b := C.b, p := 0 }.I fun x => (s - t) * C.M⁻¹ * (x ^ C.p * f x) + (t + (s - t) * G x) * g x) = (t + (s - t) * G C.b) * f C.b - (t + (s - t) * G C.a) * f C.a
  have H : (Cell.mk C.a C.b 0).I (fun x => 2*((t+(s-t)*G x)*g x))  ≤  (Cell.mk C.a C.b 0).I fun x => x^C.p*g x^2+s^2*B x+t^2*A x := by
    simp only [Cell.I,pow_zero,one_mul,integral_Icc_eq_integral_Ioc]
    --> ⊢ ∫ (x : ℝ) in Set.Ioc C.a C.b, 2 * ((t + (s - t) * G x) * g x) ≤ ∫ (x : ℝ) in Set.Ioc C.a C.b, …
    refine setIntegral_mono_on (Continuous.integrableOn_Ioc (by fun_prop)) (Continuous.integrableOn_Ioc (by fun_prop)) measurableSet_Ioc fun x hx => ?_
    --> x : ℝ;  hx : x ∈ Set.Ioc C.a C.b
    --> ⊢ 2 * ((t + (s - t) * G x) * g x) ≤ x ^ C.p * g x ^ 2 + s ^ 2 * B x + t ^ 2 * A x
    obtain ⟨w,h0,h1,h2,h3⟩ := h x hx
    --> w : 0 < x ^ C.p;  h0 : 0 ≤ G x;  h1 : G x ≤ 1;  h2 : G x ≤ x ^ C.p * B x
    --> h3 : q → 1 - G x ≤ x ^ C.p * A x
    have : t^2*(1-G x) ≤ t^2*(x^C.p*A x) := by
      rcases ht with rfl|k
      --> F : ({ a := C.a, b := C.b, p := 0 }.I fun x => (s - 0) * C.M⁻¹ * (x ^ C.p * f x) + (0 + (s - 0) * G x) * g x) = (0 + (s - 0) * G C.b) * f C.b - (0 + (s - 0) * G C.a) * f C.a
      --> ⊢ 0 ^ 2 * (1 - G x) ≤ 0 ^ 2 * (x ^ C.p * A x)
      · simp
      --> k : q
      · grw [h3 k]
    apply le_of_mul_le_mul_left _ w
    --> ⊢ x ^ C.p * (2 * ((t + (s - t) * G x) * g x)) ≤ x ^ C.p * (x ^ C.p * g x ^ 2 + s ^ 2 * B x + t ^ 2 * A x)
    linarith [sq_nonneg (x^C.p*g x-(t+(s-t)*G x)),mul_le_mul_of_nonneg_left h2 (sq_nonneg s),mul_nonneg (mul_nonneg h0 (sub_nonneg.2 h1)) (sq_nonneg (s-t))]
  have e (f : ℝ → ℝ) : (Cell.mk C.a C.b 0).I (fun x => x^C.p*f x)=C.I f := by simp [Cell.I]
  ilin at F H
  --> F : (((s - t) * C.M⁻¹ * { a := C.a, b := C.b, p := 0 }.I fun x => x ^ C.p * f x) + { a := C.a, b := C.b, p := 0 }.I fun x => (t + (s - t) * G x) * g x) = …
  --> H : (2 * { a := C.a, b := C.b, p := 0 }.I fun x => (t + (s - t) * G x) * g x) ≤ ({ a := C.a, b := C.b, p := 0 }.I fun x => x ^ C.p * g x ^ 2) + s ^ 2 * { a := C.a, b := C.b, p := 0 }.I B + t ^ 2 * { a := C.a, b := C.b, p := 0 }.I A
  simp only [e,ga,gb] at F H; unfold Cell.A; /-> F : ((s - t) * C.M⁻¹ * C.I f + …) = (t + (s - t) * 1) * f C.b - (t + (s - t) * 0) * f C.a;  H : … ≤ (C.I fun x => g x ^ 2) + … + …  ⊢ 2 * s * (f C.b - C.M⁻¹ * C.I f) + 2 * t * (C.M⁻¹ * C.I f - f C.a) - … - … ≤ C.I fun x => g x ^ 2 -/ linarith
lemma Ipoly (h : a ≤ b) (m c k l : ℝ) : (Cell.mk a b 0).I (fun x => m*(k*(x-c)+l*(x-c)^2))=m*(k/2*(b-c)^2+l/3*(b-c)^3)-m*(k/2*(a-c)^2+l/3*(a-c)^3) :=
  ftc h (f:=fun x => m*(k/2*(x-c)^2+l/3*(x-c)^3)) (fun x => by
    --> ⊢ HasDerivAt (fun x => m * (k / 2 * (x - c) ^ 2 + l / 3 * (x - c) ^ 3)) (m * (k * (x - c) + l * (x - c) ^ 2)) x
    have d := (hasDerivAt_id' x).sub_const c
    --> d : HasDerivAt (fun x => x - c) 1 x
    exact ((((d.fun_pow 2).const_mul _).add ((d.fun_pow 3).const_mul _)).const_mul m).congr_deriv (by push_cast; ring)) (by fun_prop)
lemma flux0 (h : a<b) : Flux ⟨a,b,0⟩ ((b-a)/2) ((b-a)/2) True := by
  have p := sub_pos.2 h
  --> p : 0 < b - a
  convert flux (@ok0 a b) h.le True (fun x => (b-a)⁻¹*(x-a)) (fun x => (b-a)⁻¹*(-1*(x-b)+0*(x-b)^2)) (fun x => (b-a)⁻¹*(1*(x-a)+0*(x-a)^2)) (by fun_prop) (by fun_prop) (fun x => by simpa [M0 h.le] using ((hasDerivAt_id' x).sub_const a).const_mul (b-a)⁻¹) (by simp) (by simp [p.ne']) (by
    --> ⊢ ∀ x ∈ Set.Ioc { a := a, b := b, p := 0 }.a { a := a, b := b, p := 0 }.b, 0 < x ^ { a := a, b := b, p := 0 }.p ∧ 0 ≤ (b - a)⁻¹ * (x - a) ∧ (b - a)⁻¹ * (x - a) ≤ 1 ∧ (b - a)⁻¹ * (x - a) ≤ x ^ { a := a, b := b, p := 0 }.p * ((b - a)⁻¹ * (1 * (x - a) + 0 * (x - a) ^ 2)) ∧ (True → 1 - (b - a)⁻¹ * (x - a) ≤ x ^ { a := a, b := b, p := 0 }.p * ((b - a)⁻¹ * (-1 * (x - b) + 0 * (x - b) ^ 2)))
    rintro x ⟨u,v⟩; dsimp only at *
    --> x : ℝ;  u : a < x;  v : x ≤ b
    --> ⊢ 0 < x ^ 0 ∧ 0 ≤ (b - a)⁻¹ * (x - a) ∧ (b - a)⁻¹ * (x - a) ≤ 1 ∧ (b - a)⁻¹ * (x - a) ≤ x ^ 0 * … ∧ (True → 1 - (b - a)⁻¹ * (x - a) ≤ x ^ 0 * …)
    refine ⟨by simp,?_,?_,?_,fun _ => ?_⟩ <;> field_simp <;> linarith) using 1 <;> rw [Ipoly h.le] <;> field_simp <;> ring
lemma flux1 (z : 0 ≤ a) (h : a<b) : Flux ⟨a,b,1⟩ (((b-a)^2/2+(b-a)^3/(6*a))/((b^2-a^2)/2)) (((b-a)^2/2-(b-a)^3/(6*b))/((b^2-a^2)/2)) (0<a) := by
  have p : 0<b^2-a^2 := by nlinarith
  have hb := z.trans_lt h
  --> hb : 0 < b
  convert flux (@ok1 a b z) h.le (0<a) (fun x => (b^2-a^2)⁻¹*(x^2-a^2)) (fun x => ((b^2-a^2)/2)⁻¹*(-1*(x-b)+(1/(2*a))*(x-b)^2)) (fun x => ((b^2-a^2)/2)⁻¹*(1*(x-a)+(-1/(2*b))*(x-a)^2)) (by fun_prop) (by fun_prop) (fun x => (((hasDerivAt_pow 2 x).sub_const _).const_mul _).congr_deriv (by simp [M1 h.le]; ring)) (by simp) (by simp [p.ne']) (by
    rintro x ⟨u,v⟩; dsimp only at *
    --> x : ℝ;  u : a < x;  v : x ≤ b
    --> ⊢ 0 < x ^ 1 ∧ 0 ≤ (b ^ 2 - a ^ 2)⁻¹ * (x ^ 2 - a ^ 2) ∧ (b ^ 2 - a ^ 2)⁻¹ * (x ^ 2 - a ^ 2) ≤ 1 ∧ (b ^ 2 - a ^ 2)⁻¹ * (x ^ 2 - a ^ 2) ≤ x ^ 1 * (((b ^ 2 - a ^ 2) / 2)⁻¹ * (1 * (x - a) + -1 / (2 * b) * (x - a) ^ 2)) ∧ (0 < a → 1 - (b ^ 2 - a ^ 2)⁻¹ * (x ^ 2 - a ^ 2) ≤ x ^ 1 * (((b ^ 2 - a ^ 2) / 2)⁻¹ * (-1 * (x - b) + 1 / (2 * a) * (x - b) ^ 2)))
    refine ⟨by linarith,?_,?_,?_,fun _ => ?_⟩ <;> field_simp <;> nlinarith [mul_nonneg (sub_nonneg.2 v) (sq_nonneg (x-a)),mul_nonneg (sub_nonneg.2 u.le) (sq_nonneg (x-b))]) using 1 <;> rw [Ipoly h.le] <;> generalize (b^2-a^2)/2=m <;> ring
lemma chain (e A B k : ℕ → ℝ) (p n : ℕ) (q : ℕ → Prop) (h : ∀ i ≤ n, Flux ⟨e i,e (i+1),p⟩ (A i) (B i) (q i)) (hk : ∀ i ≤ n, 0<k i) (hq : ∀ i<n, q (i+1)) (d : Der f g) (c : Continuous g) :
 ∑ i∈range n, 1/(B i/k i+A (i+1)/k (i+1))*((Cell.mk (e (i+1)) (e (i+1+1)) p).A f-(Cell.mk (e i) (e (i+1)) p).A f)^2  ≤  ∑ i∈range (n+1), k i*(Cell.mk (e i) (e (i+1)) p).I fun x => g x^2 := by
  let m i := (Cell.mk (e i) (e (i+1)) p).A f
  let E i := k i*(Cell.mk (e i) (e (i+1)) p).I fun x => g x^2
  have H (i) (hi : i ≤ n) (s t : ℝ) (ht : t=0 ∨ q i) : 2*s*(f (e (i+1))-m i)+2*t*(m i-f (e i))-s^2*(B i/k i)-t^2*(A i/k i)  ≤  E i := by
    have K := hk i hi
    --> K : 0 < k i
    refine le_trans (le_of_eq ?_) (mul_le_mul_of_nonneg_left (h i hi f g d c (s/k i) (t/k i) (ht.imp (by intro h; simp [h]) id)) K.le)
    --> ⊢ … = k i * (2 * (s / k i) * (f { a := e i, b := e (i + 1), p := p }.b - { a := e i, b := e (i + 1), p := p }.A f) + 2 * (t / k i) * ({ a := e i, b := e (i + 1), p := p }.A f - f { a := e i, b := e (i + 1), p := p }.a) - (s / k i) ^ 2 * B i - (t / k i) ^ 2 * A i)
    simp only [m]; /-> ⊢ 2 * s * (f (e (i + 1)) - …) + 2 * t * (… - f (e i)) - s ^ 2 * (B i / k i) - t ^ 2 * (A i / k i) = k i * (2 * (s / k i) * (f (e (i + 1)) - ….A f) + 2 * (t / k i) * ({ a := e i, b := e (i + 1), p := p }.A f - f (e i)) - (s / k i) ^ 2 * B i - (t / k i) ^ 2 * A i) -/ field_simp
  have : ∀ j ≤ n, ∀ s, ∑ i∈range j, 1/(B i/k i+A (i+1)/k (i+1))*(m (i+1)-m i)^2+2*s*(f (e (j+1))-m j)-s^2*(B j/k j)  ≤  ∑ i∈range (j+1), E i := by
    intro j; induction j with
    --> ⊢ 0 ≤ n → ∀ (s : ℝ), ∑ i ∈ range 0, … + 2 * s * (f (e (0 + 1)) - m 0) - s ^ 2 * (B 0 / k 0) ≤ ∑ i ∈ range (0 + 1), E i
    | zero => intro hj s; /-> hj : 0 ≤ n;  s : ℝ -/ simpa using H 0 hj s 0 (.inl rfl)
    | succ j ih =>
      --> j : ℕ
      --> ih : j ≤ n → ∀ (s : ℝ), ∑ i ∈ range j, 1 / (B i / k i + A (i + 1) / k (i + 1)) * (m (i + 1) - m i) ^ 2 + 2 * s * (f (e (j + 1)) - m j) - s ^ 2 * (B j / k j) ≤ ∑ i ∈ range (j + 1), E i
      --> ⊢ j + 1 ≤ n → ∀ (s : ℝ), ∑ i ∈ range (j + 1), … + 2 * s * (f (e (j + 1 + 1)) - m (j + 1)) - s ^ 2 * (B (j + 1) / k (j + 1)) ≤ ∑ i ∈ range (j + 1 + 1), E i
      intro hj s
      --> hj : j + 1 ≤ n;  s : ℝ
      have ex (R x : ℝ) : ∃ t, 1/R*x^2=2*t*x-t^2*R := ⟨x/R,by by_cases h : R=0; simp [h]; field_simp; /-> R x : ℝ;  h : ¬R = 0  ⊢ x ^ 2 = x ^ 2 * (2 - 1) -/ ring⟩
      obtain ⟨t,ht⟩ := ex (B j/k j+A (j+1)/k (j+1)) (m (j+1)-m j)
      --> t : ℝ
      --> ht : 1 / (B j / k j + A (j + 1) / k (j + 1)) * (m (j + 1) - m j) ^ 2 = 2 * t * (m (j + 1) - m j) - t ^ 2 * (B j / k j + A (j + 1) / k (j + 1))
      rw [sum_range_succ,sum_range_succ E,ht]
      --> ⊢ ∑ x ∈ range j, 1 / (B x / k x + A (x + 1) / k (x + 1)) * (m (x + 1) - m x) ^ 2 + (2 * t * (m (j + 1) - m j) - t ^ 2 * (B j / k j + A (j + 1) / k (j + 1))) + … - s ^ 2 * (B (j + 1) / k (j + 1)) ≤ ∑ x ∈ range (j + 1), E x + E (j + 1)
      linarith [ih (by omega) t,H _ hj s t (.inr (hq j hj))]
  simpa using this n le_rfl 0
lemma cell2 {P Q : ℝ} (hC : Poi C P) (hD : Poi D Q) (f fz fr l : ℝ → ℝ → ℝ) (c0 : C2 f) (c1 : C2 fz) (c2 : C2 fr) (c3 : C2 l) (dz : ∀ r, Der (f · r) (fz · r)) (dr : ∀ z, Der (f z) (fr z)) (c o e L : ℝ) (he : 0<e) (L0 : 0 ≤ L) (hL : o/e+o-c ≤ L) (l0 : C.I (fun z => D.I (l z))=0) (lo : ∀ z∈Set.Icc C.a C.b, ∀ r∈Set.Icc D.a D.b, |l z r| ≤ o) :
 (c-o*e)*(C.M*D.M)*(C.A fun z => D.A (f z))^2  ≤  C.I (fun z => D.I fun r => (c+l z r)*f z r^2)+L*P*C.I (fun z => D.I fun r => fz z r^2)+L*Q*C.I (fun z => D.I fun r => fr z r^2) := by
  unfold C2 at *
  --> c0 : Continuous fun p => f p.1 p.2;  c1 : Continuous fun p => fz p.1 p.2
  --> c2 : Continuous fun p => fr p.1 p.2;  c3 : Continuous fun p => l p.1 p.2
  obtain ⟨oC,mC,p,hC⟩ := hC
  --> oC : C.Ok;  mC : 0 < C.M;  p : 0 ≤ P
  --> hC : ∀ (f g : ℝ → ℝ), Der f g → Continuous g → (C.I fun x => f x ^ 2) ≤ C.M⁻¹ * C.I f ^ 2 + P * C.I fun x => g x ^ 2
  obtain ⟨oD,mD,q,hD⟩ := hD
  --> oD : D.Ok;  mD : 0 < D.M;  q : 0 ≤ Q
  --> hD : ∀ (f g : ℝ → ℝ), Der f g → Continuous g → (D.I fun x => f x ^ 2) ≤ D.M⁻¹ * D.I f ^ 2 + Q * D.I fun x => g x ^ 2
  generalize hm : (C.A fun z => D.A (f z))=m
  --> m : ℝ;  hm : (C.A fun z => D.A (f z)) = m  ⊢ (c - o * e) * (C.M * D.M) * m ^ 2 ≤ …
  have em : C.I (fun z => D.I (f z))=C.M*D.M*m := by rw [← hm]; simp only [Cell.A,Imul]; /-> ⊢ (C.I fun z => D.I (f z)) = C.M * D.M * (C.M⁻¹ * (D.M⁻¹ * C.I fun z => D.I (f z))) -/ field_simp
  have h1 := Imono oC fun z _ => hD _ _ (dr z) (by fun_prop)
  --> h1 : (C.I fun z => D.I fun x => f z x ^ 2) ≤ C.I fun z => D.M⁻¹ * D.I (f z) ^ 2 + Q * D.I fun x => fr z x ^ 2
  have h2 := hC _ _ (Ider D f fz dz) (by fun_prop)
  --> h2 : (C.I fun x => D.I (f x) ^ 2) ≤ C.M⁻¹ * (C.I fun x => D.I (f x)) ^ 2 + P * C.I fun x => D.I (fz x) ^ 2
  have h3 := Imono oC fun z _ => jensen (f:=fz z) oD mD (by fun_prop)
  --> h3 : (C.I fun z => D.M⁻¹ * D.I (fz z) ^ 2) ≤ C.I fun z => D.I fun x => fz z x ^ 2
  have h4 : C.I (fun z => D.I fun r => (2*m*(c+L))*f z r+m^2*l z r-L*f z r^2-(c+L+o*e)*m^2)  ≤  C.I (fun z => D.I fun r => (c+l z r)*f z r^2) := by
    refine Imono oC fun z hz => Imono oD fun r hr => ?_
    --> z : ℝ;  hz : z ∈ Set.Icc C.a C.b;  r : ℝ;  hr : r ∈ Set.Icc D.a D.b
    --> ⊢ 2 * m * (c + L) * f z r + m ^ 2 * l z r - L * f z r ^ 2 - (c + L + o * e) * m ^ 2 ≤ (c + l z r) * f z r ^ 2
    obtain ⟨u,v⟩ := abs_le.1 (lo z hz r hr)
    --> u : -o ≤ l z r;  v : l z r ≤ o
    have u' : 0 ≤ o+l z r := by linarith
    have : 0 ≤ o*e*m^2+2*l z r*m*(f z r-m)+o/e*(f z r-m)^2 := by
      field_simp
      --> ⊢ 0 * e ≤ e * m * (o * e * m + 2 * l z r * (f z r - m)) + o * (f z r - m) ^ 2
      linarith [mul_nonneg u' (sq_nonneg (e*m+(f z r-m))),mul_nonneg (sub_nonneg.2 v) (sq_nonneg (e*m-(f z r-m)))]
    linarith [mul_nonneg u' (sq_nonneg (f z r-m)),mul_le_mul_of_nonneg_left hL (sq_nonneg (f z r-m))]
  ilin at h1 h3 h4
  --> h1 : … ≤ (D.M⁻¹ * C.I fun x => D.I (f x) ^ 2) + Q * C.I fun x => D.I fun x_1 => fr x x_1 ^ 2
  --> h3 : (D.M⁻¹ * C.I fun x => D.I (fz x) ^ 2) ≤ C.I fun z => D.I fun x => fz z x ^ 2
  --> h4 : (((2 * m * (c + L) * C.I fun x => D.I (f x)) + m ^ 2 * C.I fun x => D.I (l x)) - L * C.I fun x => D.I fun x_1 => f x x_1 ^ 2) - (c + L + o * e) * (D.M * (C.M * m ^ 2)) ≤ …
  rw [em] at h2 h4; rw [l0] at h4
  --> h2 : (C.I fun x => D.I (f x) ^ 2) ≤ C.M⁻¹ * (C.M * D.M * m) ^ 2 + P * C.I fun x => D.I (fz x) ^ 2
  --> h4 : (2 * m * (c + L) * (C.M * D.M * m) + m ^ 2 * 0 - …) - … ≤ …
  have : D.M⁻¹*(C.M⁻¹*(C.M*D.M*m)^2)=C.M*D.M*m^2 := by field_simp
  linear_combination h4+L*h1+L*D.M⁻¹*h2+L*P*h3+L*this
end W
end
end

-- Module B
section
noncomputable section
namespace W
open QM Real Finset
def T : Cell := ⟨-π,π,0⟩
lemma pp : -π<π := by linarith [pi_pos]
lemma TI (f : ℝ → ℝ) : T.I f=∫ x in -π..π, f x := by rw [Ieq pp.le]; /-> ⊢ ∫ (x : ℝ) in T.a..T.b, x ^ T.p * f x = ∫ (x : ℝ) in -π..π, f x -/ simp [T]
def tr (m : ℕ) (c s : ℝ) : ℝ := if m=0 then (√(2*π))⁻¹ else if m=1 then (√π)⁻¹*c else (√π)⁻¹*s
def tt (m : ℕ) (t : ℝ) := tr m (cos t) (sin t)
@[fun_prop] lemma ttc (m) : Continuous (tt m) := by unfold tt tr; /-> ⊢ Continuous fun t => if m = 0 then (√(2 * π))⁻¹ else if m = 1 then (√π)⁻¹ * cos t else (√π)⁻¹ * sin t -/ split_ifs <;> fun_prop
lemma tt1 (m) : T.I (fun t => tt m t^2)=1 := by
  rw [TI]; unfold tt tr; /-> ⊢ ∫ (x : ℝ) in -π..π, (if m = 0 then (√(2 * π))⁻¹ else if m = 1 then (√π)⁻¹ * cos x else (√π)⁻¹ * sin x) ^ 2 = 1 -/ split_ifs <;> simp [mul_pow,sq_sqrt pi_pos.le] <;> field_simp <;> ring
def co3 (m : ℕ) (f : ℝ → ℝ) := T.I fun t => tt m t*f t
def fc (f : ℝ → ℝ) (n : ℤ) := 2*π*‖fourierCoeffOn pp (fun x => (f x:ℂ)) n‖^2
lemma fcs {f} (c : Continuous f) : HasSum (fc f) (T.I fun t => f t^2) := by
  have := (hasSum_sq_fourierCoeffOn (f:=fun x => (f x:ℂ)) pp ((memLp_two_iff_integrable_sq_norm (Continuous.aestronglyMeasurable (by fun_prop))).2 (Continuous.integrableOn_Ioc (by fun_prop)))).mul_left (2*π)
  --> this : HasSum (fun i => 2 * π * ‖fourierCoeffOn pp (fun x => ↑(f x)) i‖ ^ 2) (2 * π * (π - -π)⁻¹ • ∫ (x : ℝ) in -π..π, ‖↑(f x)‖ ^ 2)
  have e (x : ℝ) : 2*π*((π- -π)⁻¹*x)=x := by rw [sub_neg_eq_add,← two_mul]; /-> ⊢ 2 * π * ((2 * π)⁻¹ * x) = x -/ field_simp
  simp only [smul_eq_mul,e,Complex.norm_real,norm_eq_abs,sq_abs] at this
  --> this : HasSum (fun i => 2 * π * ‖fourierCoeffOn pp (fun x => ↑(f x)) i‖ ^ 2) (∫ (x : ℝ) in -π..π, f x ^ 2)
  rw [TI]; /-> ⊢ HasSum (fc f) (∫ (x : ℝ) in -π..π, f x ^ 2) -/ exact this
lemma fce {f} (c : Continuous f) (n : ℤ) : fc f n=((T.I fun t => cos (n*t)*f t)^2+(T.I fun t => sin (n*t)*f t)^2)/(2*π) := by
  have e (x : ℝ) : fourier (-n) (x : AddCircle (π- -π)) • (f x:ℂ)=((cos (n*x)*f x:ℝ):ℂ)-((sin (n*x)*f x:ℝ):ℂ)*Complex.I := by
    rw [fourier_coe_apply,show 2*π*Complex.I*((-n:ℤ):ℂ)*x/((π- -π:ℝ):ℂ)=(-(n*x))*Complex.I by push_cast; field_simp; ring,Complex.exp_mul_I]
    --> ⊢ (Complex.cos (-(↑n * ↑x)) + Complex.sin (-(↑n * ↑x)) * Complex.I) • ↑(f x) = …
    simp; /-> ⊢ (Complex.cos (↑n * ↑x) + -(Complex.sin (↑n * ↑x) * Complex.I)) * ↑(f x) = Complex.cos (↑n * ↑x) * ↑(f x) - Complex.sin (↑n * ↑x) * ↑(f x) * Complex.I -/ ring
  rw [fc,fourierCoeffOn_eq_integral]; simp only [e]
  --> ⊢ 2 * π * ‖(1 / (π - -π)) • ∫ (x : ℝ) in -π..π, ↑(cos (↑n * x) * f x) - ↑(sin (↑n * x) * f x) * Complex.I‖ ^ 2 = …
  rw [intervalIntegral.integral_sub (Continuous.intervalIntegrable (by fun_prop) _ _) (Continuous.intervalIntegrable (by fun_prop) _ _),intervalIntegral.integral_mul_const]
  --> ⊢ 2 * π * ‖(1 / (π - -π)) • ((∫ (x : ℝ) in -π..π, ↑(cos (↑n * x) * f x)) - (∫ (x : ℝ) in -π..π, ↑(sin (↑n * x) * f x)) * Complex.I)‖ ^ 2 = …
  simp only [intervalIntegral.integral_ofReal,← TI,norm_smul,mul_pow,Complex.sq_norm,norm_eq_abs,sq_abs]
  --> ⊢ 2 * π * ((1 / (π - -π)) ^ 2 * Complex.normSq (↑(T.I fun x => cos (↑n * x) * f x) - ↑(T.I fun x => sin (↑n * x) * f x) * Complex.I)) = ((T.I fun x => cos (↑n * x) * f x) ^ 2 + (T.I fun x => sin (↑n * x) * f x) ^ 2) / (2 * π)
  simp [Complex.normSq_apply]; field_simp; /-> ⊢ 2 ^ 2 * … = (1 + 1) ^ 2 * ((T.I fun x => cos (↑n * x) * f x) ^ 2 + (T.I fun x => sin (↑n * x) * f x) ^ 2) -/ ring
lemma fc3 {f} (c : Continuous f) : fc f 0=co3 0 f^2 ∧ fc f 1+fc f (-1)=co3 1 f^2+co3 2 f^2 := by
  constructor <;> simp [fce c,co3,tt,tr,TI,mul_assoc,mul_pow,sq_sqrt pi_pos.le] <;> ring
lemma fc0 (f n) : 0 ≤ fc f n := by unfold fc; positivity
lemma bes (f) (c : Continuous f) : co3 0 f^2+co3 1 f^2+co3 2 f^2 ≤ T.I fun t => f t^2 := by
  have := sum_le_hasSum {0,1,-1} (fun n _ => fc0 f n) (fcs c)
  --> this : ∑ i ∈ {0, 1, -1}, fc f i ≤ T.I fun t => f t ^ 2
  simp at this; /-> this : fc f 0 + (fc f 1 + fc f (-1)) ≤ T.I fun t => f t ^ 2 -/ linarith [(fc3 c).1,(fc3 c).2]
lemma wirt {f g} (d : Der f g) (c : Continuous g) (p : f π=f (-π)) : 4*T.I (fun t => f t^2)-4*co3 0 f^2-3*(co3 1 f^2+co3 2 f^2)  ≤  T.I fun t => g t^2 := by
  have e (n : ℤ) : n^2*fc f n ≤ fc g n := by
    by_cases h : n=0
    --> h : n = 0
    · simp [h,fc0]
    --> h : ¬n = 0
    unfold fc
    --> ⊢ ↑n ^ 2 * (2 * π * ‖fourierCoeffOn pp (fun x => ↑(f x)) n‖ ^ 2) ≤ 2 * π * ‖fourierCoeffOn pp (fun x => ↑(g x)) n‖ ^ 2
    rw [fourierCoeffOn_of_hasDerivAt pp h (fun x _ => (d x).ofReal_comp) (Continuous.intervalIntegrable (by fun_prop) _ _)]
    --> ⊢ ↑n ^ 2 * (2 * π * ‖1 / (-2 * ↑π * Complex.I * ↑n) * ((fourier (-n)) ↑(-π) * (↑(f π) - ↑(f (-π))) - (↑π - ↑(-π)) * …)‖ ^ 2) ≤ 2 * π * ‖fourierCoeffOn pp (fun x => ↑(g x)) n‖ ^ 2
    simp [p,← two_mul,mul_pow]; apply le_of_eq; /-> ⊢ ↑n ^ 2 * (2 * π * ((↑n ^ 2)⁻¹ * ((π ^ 2)⁻¹ * (2 ^ 2)⁻¹) * (2 ^ 2 * π ^ 2 * …))) = 2 * π * ‖fourierCoeffOn pp (fun x => ↑(g x)) n‖ ^ 2 -/ field_simp
  have := sum_le_hasSum {0,1,-1} (fun n hn => by
    --> n : ℤ;  hn : n ∉ {0, 1, -1}  ⊢ 0 ≤ fc g n - 4 * fc f n
    have : (4:ℝ) ≤ n^2 := by
      norm_cast; simp at hn; /-> hn : ¬n = 0 ∧ ¬n = 1 ∧ ¬n = -1  ⊢ 4 ≤ n ^ 2 -/ rcases (by omega : n ≤  -2 ∨ 2 ≤ n) with h|h <;> nlinarith
    nlinarith [e n,fc0 f n]) ((fcs c).sub ((fcs d.c).mul_left 4))
  --> this : ∑ i ∈ {0, 1, -1}, (fc g i - 4 * fc f i) ≤ (T.I fun t => g t ^ 2) - 4 * T.I fun t => f t ^ 2
  have a := e 1; have b := e (-1)
  --> a : ↑1 ^ 2 * fc f 1 ≤ fc g 1;  b : ↑(-1) ^ 2 * fc f (-1) ≤ fc g (-1)
  simp at this a b; /-> this : fc g 0 + (fc g 1 + fc g (-1)) ≤ ((T.I fun t => g t ^ 2) - 4 * T.I fun t => f t ^ 2) + (4 * fc f 0 + (4 * fc f 1 + 4 * fc f (-1)));  a : fc f 1 ≤ fc g 1;  b : fc f (-1) ≤ fc g (-1) -/ linarith [(fc3 d.c).1,(fc3 d.c).2,fc0 g 0]
def P (z r t : ℝ) : Space := z • unit 2+(r*cos t) • unit 0+(r*sin t) • unit 1
@[simp] lemma P0 (z r t) : P z r t 0=r*cos t := by simp [P,unit]
@[simp] lemma P1 (z r t) : P z r t 1=r*sin t := by simp [P,unit]
@[simp] lemma P2 (z r t) : P z r t 2=z := by simp [P,unit]
@[fun_prop] lemma Pc {X : Type} [TopologicalSpace X] {a b c : X → ℝ} (_ : Continuous a) (_ : Continuous b) (_ : Continuous c) : Continuous fun x => P (a x) (b x) (c x) := by unfold P; /-> ⊢ Continuous fun x => a x • unit 2 + (b x * cos (c x)) • unit 0 + (b x * sin (c x)) • unit 1 -/ fun_prop
def rho (x : Space) := √(x 0^2+x 1^2)
@[fun_prop] lemma rhoc : Continuous rho := by unfold rho; fun_prop
lemma rhoP {z r t} (h : 0 ≤ r) : rho (P z r t)=r := by simp [rho,mul_pow,← mul_add,h]
def ring' (a b c d : ℝ) : Set Space := {x | x 2∈Set.Ioc a b ∧ rho x∈Set.Ioc c d}
lemma ringm (a b c d) : MeasurableSet (ring' a b c d) := (measurableSet_Ioc.preimage (f:=fun x : Space => x 2) (by fun_prop)).inter (measurableSet_Ioc.preimage rhoc.measurable)
lemma cyl {a b c d : ℝ} (hc : 0 ≤ c) {G : Space → ℝ} (hG : IntegrableOn G (ring' a b c d)) (g : ℝ → ℝ → ℝ → ℝ) (cg : ∀ z, Continuous fun p : ℝ×ℝ => g z p.1 p.2) (e : ∀ z r t, 0<r → G (P z r t)=g z r t) :
 ∫ x in ring' a b c d, G x=(Cell.mk a b 0).I fun z => (Cell.mk c d 1).I fun r => T.I (g z r) := by
  have flat : MeasurePreserving fun p : ℝ × ℝ × ℝ => (!₂[p.2.1, p.2.2, p.1] : Space) := by
    have := (PiLp.volume_preserving_toLp (Fin 3)).comp
      ((volume_preserving_piFinSuccAbove (fun _ : Fin 3 => ℝ) 2).symm.comp
        ((MeasurePreserving.id volume).prod (volume_preserving_finTwoArrow ℝ).symm))
    --> this : MeasurePreserving (WithLp.toLp 2 ∘ ⇑(MeasurableEquiv.piFinSuccAbove (fun x => ℝ) 2).symm ∘ Prod.map id ⇑MeasurableEquiv.finTwoArrow.symm) (volume.prod volume) volume
    refine this.congr (Continuous.measurable (by fun_prop)) (.of_forall fun p => ?_)
    --> p : ℝ × ℝ × ℝ
    --> ⊢ (WithLp.toLp 2 ∘ ⇑(MeasurableEquiv.piFinSuccAbove (fun x => ℝ) 2).symm ∘ Prod.map id ⇑MeasurableEquiv.finTwoArrow.symm) p = (fun p => !₂[p.2.1, p.2.2, p.1]) p
    ext i
    --> i : Fin 3  ⊢ (… p).ofLp i = ((fun p => !₂[p.2.1, p.2.2, p.1]) p).ofLp i
    fin_cases i <;> rfl
  have i := hG.integrable_indicator (ringm ..)
  --> i : Integrable ((ring' a b c d).indicator G) volume
  have h := integral_map (μ:=volume) flat.measurable.aemeasurable (f:=(ring' a b c d).indicator G) (by rw [flat.map_eq]; /-> ⊢ AEStronglyMeasurable ((ring' a b c d).indicator G) volume -/ exact i.1)
  --> h : ∫ (y : WithLp 2 (Fin 3 → ℝ)), (ring' a b c d).indicator G y ∂Measure.map (fun p => !₂[p.2.1, p.2.2, p.1]) volume = ∫ (x : ℝ × ℝ × ℝ), (ring' a b c d).indicator G !₂[x.2.1, x.2.2, x.1]
  rw [flat.map_eq,integral_indicator (ringm ..)] at h
  --> h : ∫ (x : Space) in ring' a b c d, G x ∂volume = …
  refine h.trans ((integral_prod _ (flat.integrable_comp_of_integrable i)).trans ?_)
  --> ⊢ ∫ (x : ℝ) (y : ℝ × ℝ), ((ring' a b c d).indicator G ∘ fun p => !₂[p.2.1, p.2.2, p.1]) (x, y) = …
  rw [Cell.I,integral_Icc_eq_integral_Ioc,← integral_indicator measurableSet_Ioc]
  --> ⊢ … = ∫ (x : ℝ), (Set.Ioc { a := a, b := b, p := 0 }.a { a := a, b := b, p := 0 }.b).indicator (fun t => t ^ { a := a, b := b, p := 0 }.p * { a := c, b := d, p := 1 }.I fun r => T.I (g t r)) x
  congr 1; ext z; dsimp only [Function.comp]
  --> z : ℝ
  --> ⊢ ∫ (y : ℝ × ℝ), (ring' a b c d).indicator G !₂[y.1, y.2, z] = (Set.Ioc a b).indicator (fun t => t ^ 0 * …) z
  by_cases hz : z∈Set.Ioc a b
  swap
  --> hz : z ∉ Set.Ioc a b
  · simp [Set.indicator,ring',-Set.mem_Ioc,hz]
  --> hz : z ∈ Set.Ioc a b
  rw [Set.indicator_of_mem hz,← integral_comp_polarCoord_symm,setIntegral_congr_fun polarCoord.open_target.measurableSet (g:=(Set.Ioc c d ×ˢ Set.univ).indicator fun p => p.1*g z p.1 p.2)]
  --> ⊢ ∫ (x : ℝ × ℝ) in polarCoord.target, (Set.Ioc c d ×ˢ Set.univ).indicator (fun p => p.1 * g z p.1 p.2) x ∂volume = z ^ 0 * { a := c, b := d, p := 1 }.I fun r => T.I (g z r)
  · rw [setIntegral_indicator (measurableSet_Ioc.prod .univ),polarCoord_target,Set.prod_inter_prod,Set.inter_univ,Set.inter_eq_right.2 (show Set.Ioc c d ⊆ Set.Ioi 0 from fun x h => hc.trans_lt h.1),Measure.volume_eq_prod,setIntegral_prod]
    --> ⊢ ∫ (x : ℝ) in Set.Ioc c d, ∫ (y : ℝ) in Set.Ioo (-π) π, (x, y).1 * g z (x, y).1 (x, y).2 = …
    · simp [Cell.I,T,integral_const_mul,integral_Icc_eq_integral_Ioo,integral_Ioc_eq_integral_Ioo]
    --> ⊢ IntegrableOn (fun x => x.1 * g z x.1 x.2) (Set.Ioc c d ×ˢ Set.Ioo (-π) π) (volume.prod volume)
    · exact ((continuous_fst.mul (cg z)).continuousOn.integrableOn_compact (isCompact_Icc.prod isCompact_Icc)).mono_set (Set.prod_mono Set.Ioc_subset_Icc_self Set.Ioo_subset_Icc_self)
  --> ⊢ Set.EqOn (fun p => p.1 • (ring' a b c d).indicator G !₂[(↑polarCoord.symm p).1, (↑polarCoord.symm p).2, z]) ((Set.Ioc c d ×ˢ Set.univ).indicator fun p => p.1 * g z p.1 p.2) polarCoord.target
  · rintro ⟨r,t⟩ ⟨(hr : 0<r),-⟩
    --> r t : ℝ;  hr : 0 < r
    --> ⊢ … (r, t) = (Set.Ioc c d ×ˢ Set.univ).indicator (fun p => p.1 * g z p.1 p.2) (r, t)
    have : !₂[r*cos t,r*sin t,z]=P z r t := by ext i; /-> i : Fin 3  ⊢ !₂[r * cos t, r * sin t, z].ofLp i = (P z r t).ofLp i -/ fin_cases i <;> simp
    simp [this,Set.indicator,ring',-Set.mem_Ioc,hz,rhoP hr.le,e _ _ _ hr]
def Uz (u : Space → ℝ) (z r t : ℝ) := pd (unit 2) u (P z r t)
def Ur (u : Space → ℝ) (z r t : ℝ) := cos t*pd (unit 0) u (P z r t)+sin t*pd (unit 1) u (P z r t)
def Ut (u : Space → ℝ) (z r t : ℝ) := -sin t*pd (unit 0) u (P z r t)+cos t*pd (unit 1) u (P z r t)
def f0 (u : Space → ℝ) (m z r) := co3 m fun t => u (P z r t)
def fz (u m z r) := co3 m (Uz u z r)
def fr (u m z r) := co3 m (Ur u z r)
variable {u : Space → ℝ} (hu : Test u)
include hu
lemma pdc (v) : Continuous (pd v u) := (hu.smooth.continuous_fderiv (by simp)).clm_apply continuous_const
lemma uder {z r t : ℝ → ℝ} {a b c x : ℝ} (hz : HasDerivAt z a x) (hr : HasDerivAt r b x) (ht : HasDerivAt t c x) : HasDerivAt (fun x => u (P (z x) (r x) (t x))) (a*Uz u (z x) (r x) (t x)+b*Ur u (z x) (r x) (t x)+c*r x*Ut u (z x) (r x) (t x)) x := by
  refine ((hu.smooth.differentiable (by simp) _).hasFDerivAt.comp_hasDerivAt x (((hz.smul_const (unit 2)).add ((hr.mul ht.cos).smul_const (unit 0))).add ((hr.mul ht.sin).smul_const (unit 1)))).congr_deriv ?_
  --> ⊢ (fderiv ℝ u ((((fun y => z y • unit 2) + fun y => (r * fun x => cos (t x)) y • unit 0) + fun y => (r * fun x => sin (t x)) y • unit 1) x)) (a • unit 2 + (b * cos (t x) + r x * (-sin (t x) * c)) • unit 0 + (b * sin (t x) + r x * (cos (t x) * c)) • unit 1) = … + c * r x * Ut u (z x) (r x) (t x)
  simp [Uz,Ur,Ut,pd,P]; ring
lemma fprop (m) : (Continuous fun p : ℝ×ℝ => f0 u m p.1 p.2) ∧ (Continuous fun p : ℝ×ℝ => fz u m p.1 p.2) ∧ (Continuous fun p : ℝ×ℝ => fr u m p.1 p.2) ∧ (∀ r, Der (f0 u m · r) (fz u m · r)) ∧ ∀ z, Der (f0 u m z) (fr u m z) := by
  have c := hu.smooth.continuous
  --> c : Continuous u
  have d := pdc hu
  --> d : ∀ (v : Space), Continuous (pd v u)
  have cz : Continuous fun p : ℝ×ℝ×ℝ => Uz u p.1 p.2.1 p.2.2 := by unfold Uz; /-> ⊢ Continuous fun p => pd (unit 2) u (P p.1 p.2.1 p.2.2) -/ fun_prop
  refine ⟨by unfold f0 co3; fun_prop,by unfold fz co3 Uz; fun_prop,by unfold fr co3 Ur; fun_prop,fun r => ?_,fun z => ?_⟩
  --> r : ℝ  ⊢ Der (fun x => f0 u m x r) fun x => fz u m x r
  · refine Ider T (fun z t => tt m t*u (P z r t)) (fun z t => tt m t*Uz u z r t) (fun t z => ?_) (by fun_prop) (by unfold Uz; /-> ⊢ Continuous fun p => tt m p.2 * pd (unit 2) u (P p.1 r p.2) -/ fun_prop)
    --> t z : ℝ  ⊢ HasDerivAt (fun x => tt m t * u (P x r t)) ((fun x => tt m t * Uz u x r t) z) z
    simpa using (uder hu (hasDerivAt_id' z) (hasDerivAt_const z r) (hasDerivAt_const z t)).const_mul (tt m t)
  --> z : ℝ
  · refine Ider T (fun r t => tt m t*u (P z r t)) (fun r t => tt m t*Ur u z r t) (fun t r => ?_) (by fun_prop) (by unfold Ur; /-> ⊢ Continuous fun p => tt m p.2 * (cos p.2 * pd (unit 0) u (P z p.1 p.2) + sin p.2 * pd (unit 1) u (P z p.1 p.2)) -/ fun_prop)
    --> t r : ℝ  ⊢ HasDerivAt (fun x => tt m t * u (P z x t)) ((fun x => tt m t * Ur u z x t) r) r
    simpa using (uder hu (hasDerivAt_const r z) (hasDerivAt_id' r) (hasDerivAt_const r t)).const_mul (tt m t)
lemma angular (z r k v w : ℝ) (hk : 0 ≤ k) (hw : w*r^2 ≤ 1) (hv : 0 ≤ v+4*k*w) :
 (k*fz u 0 z r^2+k*fr u 0 z r^2+v*f0 u 0 z r^2)+(k*fz u 1 z r^2+k*fr u 1 z r^2+(v+k*w)*f0 u 1 z r^2)+(k*fz u 2 z r^2+k*fr u 2 z r^2+(v+k*w)*f0 u 2 z r^2)  ≤  T.I fun t => k*gradSq u (P z r t)+v*u (P z r t)^2 := by
  have c := hu.smooth.continuous
  --> c : Continuous u
  have d := pdc hu
  --> d : ∀ (v : Space), Continuous (pd v u)
  have cz : Continuous (Uz u z r) := by unfold Uz; /-> ⊢ Continuous fun t => pd (unit 2) u (P z r t) -/ fun_prop
  have cr : Continuous (Ur u z r) := by unfold Ur; /-> ⊢ Continuous fun t => cos t * pd (unit 0) u (P z r t) + sin t * pd (unit 1) u (P z r t) -/ fun_prop
  have ct : Continuous (Ut u z r) := by unfold Ut; /-> ⊢ Continuous fun t => -sin t * pd (unit 0) u (P z r t) + cos t * pd (unit 1) u (P z r t) -/ fun_prop
  have e (t) : gradSq u (P z r t)=Uz u z r t^2+Ur u z r t^2+Ut u z r t^2 := by
    simp only [gradSq,Fin.sum_univ_three,Uz,Ur,Ut]; have := sin_sq_add_cos_sq t; /-> this : sin t ^ 2 + cos t ^ 2 = 1  ⊢ pd (unit 0) u (P z r t) ^ 2 + pd (unit 1) u (P z r t) ^ 2 + pd (unit 2) u (P z r t) ^ 2 = pd (unit 2) u (P z r t) ^ 2 + (cos t * pd (unit 0) u (P z r t) + sin t * pd (unit 1) u (P z r t)) ^ 2 + (-sin t * pd (unit 0) u (P z r t) + cos t * pd (unit 1) u (P z r t)) ^ 2 -/ grind
  simp only [e]; ilin
  --> ⊢ … ≤ k * (((T.I fun x => Uz u z r x ^ 2) + T.I fun x => Ur u z r x ^ 2) + T.I fun x => Ut u z r x ^ 2) + v * T.I fun x => u (P z r x) ^ 2
  have b := bes (fun t => u (P z r t)) (by fun_prop)
  --> b : (co3 0 fun t => u (P z r t)) ^ 2 + (co3 1 fun t => u (P z r t)) ^ 2 + (co3 2 fun t => u (P z r t)) ^ 2 ≤ T.I fun t => u (P z r t) ^ 2
  have W := wirt (f:=fun t => u (P z r t)) (g:=fun t => r*Ut u z r t) (fun t => by simpa using uder hu (hasDerivAt_const t z) (hasDerivAt_const t r) (hasDerivAt_id' t)) (by fun_prop) (by simp [P])
  --> W : (4 * T.I fun t => u (P z r t) ^ 2) - 4 * (co3 0 fun t => u (P z r t)) ^ 2 - 3 * ((co3 1 fun t => u (P z r t)) ^ 2 + (co3 2 fun t => u (P z r t)) ^ 2) ≤ T.I fun t => (r * Ut u z r t) ^ 2
  simp only [mul_pow,Imul] at W
  --> W : … ≤ r ^ 2 * T.I fun x => Ut u z r x ^ 2
  have l (X Y : ℝ) (h : X ≤ r^2*Y) (x : 0 ≤ X) (y : 0 ≤ Y) : w*X ≤ Y := by
    rcases le_total 0 w with p|p <;> nlinarith
  have W := l _ _ W (by linarith [sq_nonneg (co3 1 fun t => u (P z r t)),sq_nonneg (co3 2 fun t => u (P z r t))]) (Ipos ok0 fun _ => sq_nonneg _)
  --> W : w * (… - …) ≤ T.I fun x => Ut u z r x ^ 2
  unfold fz fr f0
  --> ⊢ k * co3 0 (Uz u z r) ^ 2 + k * co3 0 (Ur u z r) ^ 2 + v * (co3 0 fun t => u (P z r t)) ^ 2 + (k * co3 1 (Uz u z r) ^ 2 + k * co3 1 (Ur u z r) ^ 2 + (v + k * w) * (co3 1 fun t => u (P z r t)) ^ 2) + (k * co3 2 (Uz u z r) ^ 2 + k * co3 2 (Ur u z r) ^ 2 + (v + k * w) * (co3 2 fun t => u (P z r t)) ^ 2) ≤ …
  linear_combination k*W+k*bes _ cz+k*bes _ cr+mul_le_mul_of_nonneg_left b hv
end W
end
end

-- Module L
def L.Facts : Prop :=
  (((Numerics.«gr» (0 : ℕ)) = (0 : ℝ)) ∧ (((Numerics.«gz» (0 : ℕ)) < (-(55 : ℝ))) ∧ (((55 : ℝ) < (Numerics.«gz» ((Numerics.«nZ») + (1 : ℕ)))) ∧ (((55 : ℝ) < (Numerics.«gr» ((Numerics.«nR») + (1 : ℕ)))) ∧ (((1 : ℝ) / (Real.sqrt (((2 : ℝ) * Real.pi) * (Numerics.«wid» (0 : ℕ))))) … (the rest restates the numerics in Lean)
section

end

-- Module U
def U.Facts : Prop :=
  (∀ «p» : ℕ, «p» < (Numerics.«nB») → ((0 : ℝ) < (Numerics.«ba» «p»))) ∧
  (∀ «p» : ℕ, «p» < (Numerics.«nP») → ((0 : ℝ) < (Numerics.«pe» «p»))) ∧
  (∀ «p» : ℕ, «p» < (Numerics.«nB») → (∀ «q» : ℕ, «q» < (Numerics.«nB») → (((Numerics.«ix» «p» «q») < (Numerics.«nP»)) ∧ … (the rest restates the numerics in Lean)
section

end

-- Module I
section
noncomputable section
namespace W
open QM Real Finset
lemma rhol (x y : Space) : |rho x-rho y| ≤ ‖x-y‖ := by
  have e (x : Space) : rho x=‖(⟨x 0,x 1⟩:ℂ)‖ := by rw [Complex.norm_eq_sqrt_sq_add_sq]; /-> ⊢ rho x = √({ re := x.ofLp 0, im := x.ofLp 1 }.re ^ 2 + { re := x.ofLp 0, im := x.ofLp 1 }.im ^ 2) -/ rfl
  rw [e,e]; refine (abs_norm_sub_norm_le ..).trans ?_
  --> ⊢ ‖{ re := x.ofLp 0, im := x.ofLp 1 } - { re := y.ofLp 0, im := y.ofLp 1 }‖ ≤ ‖x - y‖
  rw [Complex.norm_eq_sqrt_sq_add_sq,EuclideanSpace.norm_eq]; apply sqrt_le_sqrt
  --> ⊢ ({ re := x.ofLp 0, im := x.ofLp 1 } - { re := y.ofLp 0, im := y.ofLp 1 }).re ^ 2 + ({ re := x.ofLp 0, im := x.ofLp 1 } - { re := y.ofLp 0, im := y.ofLp 1 }).im ^ 2 ≤ ∑ i, ‖(x - y).ofLp i‖ ^ 2
  simp [Fin.sum_univ_three,sq_nonneg]
@[fun_prop] lemma rhot : Tempered rho := .of_lipschitz (K:=1) (.of_dist_le_mul fun x y => by simpa [dist_eq_norm] using rhol x y)
def Th (c r : ℝ) (x : Config 18) := min (π/2) (c*∑ i, max (rho (x i)-r) 0)
@[fun_prop] lemma Tht (c r) : Tempered (Th c r) := by unfold Th; /-> ⊢ Tempered fun x => min (π / 2) (c * ∑ i, max (rho (x i) - r) 0) -/ fun_prop
lemma Thg {c r : ℝ} (hc : 0<c) {x} (d : DifferentiableAt ℝ (Th c r) x) (i) : gradSqOf i (Th c r) x ≤ (if rho (x i)<r then 0 else c)^2 := by
  let v : Space := .toLp 2 fun k => pd (unitOf i k) (Th c r) x
  have n : gradSqOf i (Th c r) x=‖v‖^2 := by simp [gradSqOf,EuclideanSpace.norm_sq_eq,v]
  let w : Config 18 := Pi.single i v
  have e : w=∑ k, v k • unitOf i k := by
    ext j l; /-> j : Fin 18;  l : Fin 3  ⊢ (w j).ofLp l = ((∑ k, v.ofLp k • unitOf i k) j).ofLp l -/ by_cases h : j=i <;> fin_cases l <;> simp [w,unitOf,unit,h,Fin.sum_univ_three]
  have D : HasDerivAt (fun t : ℝ => Th c r (x+t • w)) (‖v‖^2) 0 := HasDerivAt.congr_deriv (d.hasFDerivAt.hasLineDerivAt w) (by rw [← n,e]; /-> ⊢ (fderiv ℝ (Th c r) x) (∑ k, v.ofLp k • unitOf i k) = gradSqOf i (Th c r) x -/ simp [gradSqOf,v,pd,sq])
  have b (t : ℝ) : |Th c r (x+t • w)-Th c r x| ≤ c*|max (rho (x i+t • v)-r) 0-max (rho (x i)-r) 0| := by
    refine (abs_min_sub_min_le_max ..).trans ?_
    --> ⊢ max |π / 2 - π / 2| |c * ∑ i, max (rho ((x + t • w) i) - r) 0 - c * ∑ i, max (rho (x i) - r) 0| ≤ …
    rw [← mul_sub,← sum_sub_distrib,Fintype.sum_eq_single i (fun j h => by simp [w,h]),sub_self,abs_zero,max_eq_right (abs_nonneg _),abs_mul,abs_of_pos hc]; /-> ⊢ c * |max (rho ((x + t • w) i) - r) 0 - max (rho (x i) - r) 0| ≤ … -/ simp [w]
  have k0 : 0 ≤ (if rho (x i)<r then 0 else c) := by positivity
  have := D.le_of_lip' (mul_nonneg k0 (norm_nonneg v)) (by
    --> ⊢ ∀ᶠ (x_1 : ℝ) in nhds 0, ‖Th c r (x + x_1 • w) - Th c r (x + 0 • w)‖ ≤ (if rho (x i) < r then 0 else c) * ‖v‖ * ‖x_1 - 0‖
    simp only [zero_smul,add_zero,sub_zero,norm_eq_abs]
    --> ⊢ ∀ᶠ (x_1 : ℝ) in nhds 0, |Th c r (x + x_1 • w) - Th c r x| ≤ (if rho (x i) < r then 0 else c) * ‖v‖ * |x_1|
    split_ifs with h
    --> h : rho (x i) < r  ⊢ ∀ᶠ (x_1 : ℝ) in nhds 0, |Th c r (x + x_1 • w) - Th c r x| ≤ 0 * ‖v‖ * |x_1|
    · have : ∀ᶠ t : ℝ in nhds 0, rho (x i+t • v)<r := ContinuousAt.eventually_lt (by fun_prop) continuousAt_const (by simpa)
      refine this.mono fun t ht => (b t).trans ?_
      --> t : ℝ;  ht : rho (x i + t • v) < r
      --> ⊢ c * |max (rho (x i + t • v) - r) 0 - max (rho (x i) - r) 0| ≤ 0 * ‖v‖ * |t|
      simp [h.le,ht.le]
    --> h : ¬rho (x i) < r  ⊢ ∀ᶠ (x_1 : ℝ) in nhds 0, |Th c r (x + x_1 • w) - Th c r x| ≤ c * ‖v‖ * |x_1|
    · refine .of_forall fun t => (b t).trans ?_
      --> t : ℝ  ⊢ c * |max (rho (x i + t • v) - r) 0 - max (rho (x i) - r) 0| ≤ c * ‖v‖ * |t|
      grw [abs_max_sub_max_le_abs,sub_sub_sub_cancel_right,rhol]; simp [norm_smul]; /-> ⊢ c * (|t| * ‖v‖) ≤ c * ‖v‖ * |t| -/ linarith)
  --> this : ‖‖v‖ ^ 2‖ ≤ (if rho (x i) < r then 0 else c) * ‖v‖
  rw [norm_pow,norm_norm] at this
  --> this : ‖v‖ ^ 2 ≤ (if rho (x i) < r then 0 else c) * ‖v‖
  rw [n]; /-> ⊢ ‖v‖ ^ 2 ≤ (if rho (x i) < r then 0 else c) ^ 2 -/ nlinarith [sq_nonneg (‖v‖-(if rho (x i)<r then 0 else c))]
lemma wall {L U c r : ℝ} (low : AtLeast (molecule 18 9 nuclei) L) (LU : L ≤ U) (hc : 0<c) (hr : π/2<c*(2.2-r)) {ψ : Config 18 → ℝ} (t : Trial ψ) (p : Pauli 9 ψ) {w : Space → ℝ} (hw : Slow w) (w0 : ∀ x, 0 ≤ w x) (w1 : ∀ x, r ≤ rho x → 1 ≤ w x)
 (h : (molecule 18 9 nuclei).energy ψ+(c^2/2+U-L)*(∫ x, (∑ i, w (x i))*ψ x^2)<U*∫ x, ψ x^2) : L ≤ quantity ∧ quantity<U := by
  have W := Weight.molecule (N:=18) 9 nuclei
  --> W : Weight (molecule 18 9 nuclei).potential
  have pa (f : ℝ → ℝ) : Pauli 9 fun x => f (Th c r x)*ψ x := fun i j a b x => by
    --> f : ℝ → ℝ;  i j : Fin 18;  a : i ≠ j;  b : ↑i < 9 ↔ ↑j < 9;  x : Fin 18 → Space
    --> ⊢ (fun x => f (Th c r x) * ψ x) (x ∘ ⇑(Equiv.swap i j)) = -(fun x => f (Th c r x) * ψ x) x
    simp only [p i j a b x,Th,Function.comp_apply,Equiv.sum_comp (Equiv.swap i j) (fun i => max (rho (x i)-r) 0),mul_neg]
  have ad := admits_confined (region:=region) (by fun_prop) (pa cos) (fun x hx i => by
    --> x : Config 18;  hx : cos (Th c r x) * ψ x ≠ 0;  i : Fin 18  ⊢ x i ∈ region
    by_contra k
    --> k : x i ∉ region  ⊢ False
    have k : 2.2 ≤ rho (x i) := le_sqrt_of_sq_le (not_lt.1 k)
    have : Th c r x=π/2 := min_eq_left (hr.le.trans (by
      --> ⊢ c * (2.2 - r) ≤ c * ∑ i, max (rho (x i) - r) 0
      gcongr; /-> ⊢ 2.2 - r ≤ ∑ i, max (rho (x i) - r) 0 -/ exact le_trans (le_max_of_le_left (by linarith)) (single_le_sum (f:=fun i => max (rho (x i)-r) 0) (fun _ _ => le_max_right ..) (mem_univ i))))
    simp [this] at hx)
  --> ad : Admits (fun φ => Pauli 9 φ ∧ ∀ (x : Config 18), φ x ≠ 0 → ∀ (i : Fin 18), x i ∈ region) fun x => cos (Th c r x) * ψ x
  have ou := low.admits W ((smoothable_pauli 9).admits (by fun_prop) (pa sin))
  --> ou : L * ∫ (x : Config 18), (sin (Th c r x) * ψ x) ^ 2 ≤ (molecule 18 9 nuclei).energy fun x => sin (Th c r x) * ψ x
  have im := ims_energy W univ (χ:=![fun x => cos (Th c r x),fun x => sin (Th c r x)]) (by intro a _; fin_cases a <;> simp <;> fun_prop) (by simp) t
  --> im : (∑ a, (molecule 18 9 nuclei).energy fun x => ![fun x => cos (Th c r x), fun x => sin (Th c r x)] a x * ψ x) = ((molecule 18 9 nuclei).perturb fun x => ∑ a, kinetic (molecule 18 9 nuclei).mass (![fun x => cos (Th c r x), fun x => sin (Th c r x)] a) x).energy ψ
  simp only [Fin.sum_univ_two,Matrix.cons_val_zero,Matrix.cons_val_one,kinetic_eq,show ∀ i, (molecule 18 9 nuclei).mass i=1 from fun _ => rfl,mul_one] at im
  --> im : (((molecule 18 9 nuclei).energy fun x => cos (Th c r x) * ψ x) + (molecule 18 9 nuclei).energy fun x => sin (Th c r x) * ψ x) = ((molecule 18 9 nuclei).perturb fun x => ∑ x_1, gradSqOf x_1 (fun x => cos (Th c r x)) x / 2 + ∑ x_1, gradSqOf x_1 (fun x => sin (Th c r x)) x / 2).energy ψ
  rw [energy_perturb W (by unfold gradSqOf; fun_prop) t,mean] at im
  --> im : … = (molecule 18 9 nuclei).energy ψ + ∫ (x : Fin 18 → Space), (… + …) * ψ x ^ 2
  have A : ∫ x, (∑ i, gradSqOf i (fun x => cos (Th c r x)) x/2+∑ i, gradSqOf i (fun x => sin (Th c r x)) x/2)*ψ x^2 ≤ ∫ x, c^2/2*((∑ i, w (x i))*ψ x^2) := by
    refine integral_mono_ae (by unfold gradSqOf; fun_prop) (by fun_prop) ((Tht c r).ae_differentiableAt.mono fun x d => ?_)
    --> x : Config 18;  d : DifferentiableAt ℝ (Th c r) x  ⊢ (fun x => …) x ≤ (fun x => …) x
    dsimp only; rw [← mul_assoc,← sum_add_distrib,mul_sum]; gcongr with i
    --> i : Fin 18;  a✝ : i ∈ univ
    --> ⊢ gradSqOf i (fun x => cos (Th c r x)) x / 2 + gradSqOf i (fun x => sin (Th c r x)) x / 2 ≤ c ^ 2 / 2 * w (x i)
    have e : gradSqOf i (fun x => cos (Th c r x)) x+gradSqOf i (fun x => sin (Th c r x)) x=gradSqOf i (Th c r) x := by
      simp [gradSqOf,pd_comp (hasDerivAt_cos _) d,pd_comp (hasDerivAt_sin _) d,mul_pow,← mul_sum,← add_mul]
    have := Thg hc d i
    --> this : gradSqOf i (Th c r) x ≤ (if rho (x i) < r then 0 else c) ^ 2
    split_ifs at this with k
    --> k : rho (x i) < r;  this : gradSqOf i (Th c r) x ≤ 0 ^ 2
    · nlinarith [mul_nonneg (sq_nonneg c) (w0 (x i))]
    --> k : ¬rho (x i) < r;  this : gradSqOf i (Th c r) x ≤ c ^ 2
    · nlinarith [mul_le_mul_of_nonneg_left (w1 _ (not_lt.1 k)) (sq_nonneg c)]
  have B : ∫ x, (sin (Th c r x)*ψ x)^2 ≤ ∫ x, (∑ i, w (x i))*ψ x^2 := by
    refine integral_mono (by fun_prop) (by fun_prop) fun x => ?_
    --> x : Config 18  ⊢ (sin (Th c r x) * ψ x) ^ 2 ≤ (∑ i, w (x i)) * ψ x ^ 2
    dsimp only; rw [mul_pow]; gcongr
    --> ⊢ sin (Th c r x) ^ 2 ≤ ∑ i, w (x i)
    by_cases! k : ∃ i, r ≤ rho (x i)
    --> k : ∃ i, r ≤ rho (x i)
    · obtain ⟨i,k⟩ := k
      --> i : Fin 18;  k : r ≤ rho (x i)
      exact (sin_sq_le_one _).trans ((w1 _ k).trans (single_le_sum (fun i _ => w0 (x i)) (mem_univ i)))
    --> k : ∀ (i : Fin 18), rho (x i) < r
    · have : Th c r x=0 := by simp [Th,fun i => (k i).le]; /-> ⊢ 0 ≤ π / 2 -/ positivity
      simpa [this] using sum_nonneg (s:=univ) fun i _ => w0 (x i)
  have N : (∫ x, (cos (Th c r x)*ψ x)^2)+∫ x, (sin (Th c r x)*ψ x)^2=∫ x, ψ x^2 := by
    rw [← integral_add (by fun_prop) (by fun_prop)]; /-> ⊢ ∫ (a : Config 18), (cos (Th c r a) * ψ a) ^ 2 + (sin (Th c r a) * ψ a) ^ 2 = ∫ (x : Config 18), ψ x ^ 2 -/ simp [mul_pow,← add_mul]
  rw [integral_const_mul] at A
  --> A : … ≤ c ^ 2 / 2 * ∫ (a : Config 18), (∑ i, w (a i)) * ψ a ^ 2
  have E : (molecule 18 9 nuclei).energy (fun x => cos (Th c r x)*ψ x)<U*∫ x, (cos (Th c r x)*ψ x)^2 := by
    rw [← N] at h; /-> h : … < U * ((∫ (x : Config 18), (cos (Th c r x) * ψ x) ^ 2) + ∫ (x : Config 18), (sin (Th c r x) * ψ x) ^ 2) -/ linarith [mul_le_mul_of_nonneg_left B (sub_nonneg.2 LU)]
  have l := low.admits W ((smoothable_pauli 9).admits (by fun_prop) (pa cos))
  --> l : L * ∫ (x : Config 18), (cos (Th c r x) * ψ x) ^ 2 ≤ (molecule 18 9 nuclei).energy fun x => cos (Th c r x) * ψ x
  have R : Regular ((molecule 18 9 nuclei).confine region) := (regular_molecule 18 9 nuclei).restrict ad (by by_contra! k; linarith [mul_le_mul_of_nonpos_right LU k]) (fun t f g _ _ a b x h => by
    --> t : ℝ;  f g : Config 18 → ℝ;  x✝¹ : Test f;  x✝ : Test g
    --> a : ∀ (x : Fin 18 → Space), f x ≠ 0 → ∀ (i : Fin 18), x i ∈ region
    --> b : ∀ (x : Fin 18 → Space), g x ≠ 0 → ∀ (i : Fin 18), x i ∈ region;  x : Fin 18 → Space
    --> h : (fun x => t * f x + g x) x ≠ 0  ⊢ ∀ (i : Fin 18), x i ∈ region
    by_cases k : f x=0
    --> k : f x = 0
    · exact b x (by simpa [k] using h)
    --> k : ¬f x = 0
    · exact a x k)
  exact ⟨R.le_groundEnergy_iff.2 fun f a b => low f a b.1,R.groundEnergy_lt ad E⟩
end W
end
end

-- Module C
section
noncomputable section
namespace W
open QM Real Finset Numerics
lemma fbe (x) : fb x=boys 0 x := by
  unfold fb kS kT; split_ifs with h
  --> h : 1e-9 < x  ⊢ √π / 2 * erf √x / √x = boys 0 x
  · have p : 0<x := by linarith
    have := softCoulomb_eq_erf 1 (sqrt_pos.2 p).ne'
    --> this : softCoulomb 1 √x = erf (1 * √x) / √x
    rw [softCoulomb_eq_boys] at this; simp [sq_sqrt p.le] at this
    --> this : 2 / √π * boys 0 x = erf √x / √x
    rw [mul_div_assoc,← this]; /-> ⊢ √π / 2 * (2 / √π * boys 0 x) = boys 0 x -/ field_simp
  --> h : ¬1e-9 < x  ⊢ boys 0 x = boys 0 x
  · rfl
lemma AFe : AF=AA := by
  ext m j p q; unfold AF AA
  --> m j p q : ℕ
  --> ⊢ (((SS m j p q + if p = q then if p < nR + 1 then dg m j p else 0 else 0) + ∑ i ∈ range nR, if p = i ∨ p = i + 1 then cR m j i * (dif i p * dif i q) else 0) + ∑ i ∈ range nS, if p = i ∨ nR < i then gg m j i * (GG m j i p * GG m j i q) else 0) = (SS m j p q + if p = q then if p < nR + 1 then dg m j p else 0 else 0) + ∑ i ∈ range nR, cR m j i * (dif i p * dif i q) + ∑ i ∈ range nS, gg m j i * (GG m j i p * GG m j i q)
  refine congrArg₂ _ (congrArg _ (sum_congr rfl fun i _ => ?_)) (sum_congr rfl fun i _ => ?_) <;> refine ite_eq_left_iff.2 fun h => ?_ <;> obtain ⟨a,b⟩ := not_or.1 h
  --> i : ℕ;  x✝ : i ∈ range nR;  h : ¬(p = i ∨ p = i + 1);  a : ¬p = i;  b : ¬p = i + 1
  --> ⊢ 0 = cR m j i * (dif i p * dif i q)
  · simp [dif,a,b]
  --> i : ℕ;  x✝ : i ∈ range nS;  h : ¬(p = i ∨ nR < i);  a : ¬p = i;  b : ¬nR < i
  --> ⊢ 0 = gg m j i * (GG m j i p * GG m j i q)
  · simp only [GG,if_neg a,if_pos (show i<nR+1 by omega)]; /-> ⊢ 0 = gg m j i * ((0 + 0) * ((if q = i then 1 else 0) + 0)) -/ simp
lemma sofe (u r) : softCoulomb u r=sof u (r^2) := by rw [sof,fbe]; /-> ⊢ softCoulomb u r = 2 * u / √π * boys 0 (u ^ 2 * r ^ 2) -/ exact softCoulomb_eq_boys u r
lemma soft {u : ℝ} (h : 0 ≤ u) (p q) : sof u p+sof1 u p*(q-p)  ≤  sof u q := by
  have : boys 0 (u^2*p)-u^2*(q-p)*boys 1 (u^2*p) ≤ boys 0 (u^2*q) := by
    unfold boys
    rw [← intervalIntegral.integral_const_mul,← intervalIntegral.integral_sub (Continuous.intervalIntegrable (by fun_prop) _ _) (Continuous.intervalIntegrable (by fun_prop) _ _)]
    refine intervalIntegral.integral_mono zero_le_one (Continuous.intervalIntegrable (by fun_prop) _ _) (Continuous.intervalIntegrable (by fun_prop) _ _) fun t => ?_
    --> t : ℝ
    --> ⊢ t ^ (2 * 0) * rexp (-(u ^ 2 * p) * t ^ 2) - u ^ 2 * (q - p) * (t ^ (2 * 1) * rexp (-(u ^ 2 * p) * t ^ 2)) ≤ …
    have := mul_le_mul_of_nonneg_left (add_one_le_exp (-(u^2*q)*t^2- -(u^2*p)*t^2)) (exp_pos (-(u^2*p)*t^2)).le
    --> this : rexp (-(u ^ 2 * p) * t ^ 2) * (-(u ^ 2 * q) * t ^ 2 - -(u ^ 2 * p) * t ^ 2 + 1) ≤ rexp (-(u ^ 2 * p) * t ^ 2) * rexp (-(u ^ 2 * q) * t ^ 2 - -(u ^ 2 * p) * t ^ 2)
    rw [← exp_add,add_sub_cancel] at this
    --> this : rexp (-(u ^ 2 * p) * t ^ 2) * (-(u ^ 2 * q) * t ^ 2 - -(u ^ 2 * p) * t ^ 2 + 1) ≤ rexp (-(u ^ 2 * q) * t ^ 2)
    simp only [Nat.mul_zero,Nat.mul_one]; /-> ⊢ t ^ 0 * rexp (-(u ^ 2 * p) * t ^ 2) - u ^ 2 * (q - p) * (t ^ 2 * rexp (-(u ^ 2 * p) * t ^ 2)) ≤ t ^ 0 * rexp (-(u ^ 2 * q) * t ^ 2) -/ linarith
  unfold sof sof1; rw [fbe,fbe]; grw [← this]; apply le_of_eq; /-> ⊢ 2 * u / √π * boys 0 (u ^ 2 * p) + -(2 * u / √π * u ^ 2 * boys 1 (u ^ 2 * p)) * (q - p) = 2 * u / √π * (boys 0 (u ^ 2 * p) - u ^ 2 * (q - p) * boys 1 (u ^ 2 * p)) -/ ring
lemma chord {a b r : ℝ} (h : 0<a) (u : a ≤ r) (v : r ≤ b) : ch0 a b (r^2) ≤  -(1/r) := by
  have := h.trans_le u; have := this.trans_le v
  --> this✝ : 0 < r;  this : 0 < b
  unfold ch0 ch1; field_simp
  --> ⊢ r * (r ^ 2 - (a * (a + b) + b ^ 2)) ≤ -(a * b * (a + b))
  linarith [mul_nonneg (mul_nonneg (sub_nonneg.2 u) (sub_nonneg.2 v)) (by positivity : 0 ≤ r+a+b)]
def ax (p : ℝ) : Space := !₂[0,0,p]
lemma axn (x : Space) (p) : ‖x-ax p‖^2=rho x^2+(x 2-p)^2 := by
  rw [rho,sq_sqrt (by positivity),EuclideanSpace.norm_sq_eq]; simp [Fin.sum_univ_three,ax]
def Ws (n : ℕ) (x : Space) := ∑ a∈range nQ, cq a*softCoulomb (1/√(wid n+cw a)) ‖x-ax (cp a)‖-1/√(2*π*wid n)
def Wm : ℕ → Space → ℝ | 0 => Ws 0 | n+1 => fun x => max (Wm n x) (Ws (n+1) x)
lemma Wsp (n) : Continuous (Ws n) ∧ Slow (Ws n) := by
  have c (a) : Continuous fun x : Space => softCoulomb (1/√(wid n+cw a)) ‖x-ax (cp a)‖ := continuous_softCoulomb continuous_const (by fun_prop)
  have s (a) := Slow.of_bounded (c a).measurable _ fun x => abs_softCoulomb_le (by positivity) _
  --> s : ∀ (a : ℕ), Slow fun x => softCoulomb (1 / √(wid n + cw a)) ‖x - ax (cp a)‖
  have (f : ℕ → Space → ℝ) (k : ℝ) (_ : ∀ a, Continuous (f a)) (_ : ∀ a, Slow (f a)) : (Continuous fun x => ∑ a∈range nQ, cq a*f a x-k) ∧ Slow fun x => ∑ a∈range nQ, cq a*f a x-k := ⟨by fun_prop,by fun_prop⟩
  exact this _ _ c s
lemma Wmp (n) : Continuous (Wm n) ∧ Slow (Wm n) ∧ (∀ x, ∀ k ≤ n, Ws k x ≤ Wm n x) ∧ ∀ x, ∃ k ≤ n, Wm n x=Ws k x := by
  induction n with
  --> ⊢ Continuous (Wm 0) ∧ Slow (Wm 0) ∧ (∀ (x : Space), ∀ k ≤ 0, Ws k x ≤ Wm 0 x) ∧ ∀ (x : Space), ∃ k ≤ 0, Wm 0 x = Ws k x
  | zero => simp [Wm,Wsp]
  | succ n ih =>
    --> ih : Continuous (Wm n) ∧ Slow (Wm n) ∧ (∀ (x : Space), ∀ k ≤ n, Ws k x ≤ Wm n x) ∧ ∀ (x : Space), ∃ k ≤ n, Wm n x = Ws k x
    --> ⊢ Continuous (Wm (n + 1)) ∧ Slow (Wm (n + 1)) ∧ (∀ (x : Space), ∀ k ≤ n + 1, Ws k x ≤ Wm (n + 1) x) ∧ ∀ (x : Space), ∃ k ≤ n + 1, Wm (n + 1) x = Ws k x
    obtain ⟨a,b,c,d⟩ := ih
    --> a : Continuous (Wm n);  b : Slow (Wm n);  c : ∀ (x : Space), ∀ k ≤ n, Ws k x ≤ Wm n x
    --> d : ∀ (x : Space), ∃ k ≤ n, Wm n x = Ws k x
    obtain ⟨e,f⟩ := Wsp (n+1)
    --> e : Continuous (Ws (n + 1));  f : Slow (Ws (n + 1))
    refine ⟨a.max e,by simp only [Wm]; fun_prop,fun x k h => ?_,fun x => ?_⟩ <;> simp only [Wm]
    --> x : Space;  k : ℕ;  h : k ≤ n + 1  ⊢ Ws k x ≤ max (Wm n x) (Ws (n + 1) x)
    · have := c x k; /-> this : k ≤ n → Ws k x ≤ Wm n x -/ grind
    --> x : Space  ⊢ ∃ k ≤ n + 1, max (Wm n x) (Ws (n + 1) x) = Ws k x
    · obtain ⟨k,h,g⟩ := d x
      --> k : ℕ;  h : k ≤ n;  g : Wm n x = Ws k x
      rcases max_choice (Wm n x) (Ws (n+1) x) with p|p
      --> p : max (Wm n x) (Ws (n + 1) x) = Wm n x
      exacts [⟨k,by omega,p.trans g⟩,⟨_,le_rfl,p⟩]
def rg (p : ℝ) (x : Space) := -(1/√(max (‖x-ax p‖^2) (0.00004^2)))
@[fun_prop] lemma rgc (p) : Continuous (rg p) := by unfold rg; /-> ⊢ Continuous fun x => -(1 / √(max (‖x - ax p‖ ^ 2) (4e-5 ^ 2))) -/ fun_prop (disch := intros; /-> x✝ : Space  ⊢ √(max (‖x✝ - ax p‖ ^ 2) (4e-5 ^ 2)) ≠ 0 -/ positivity)
lemma rge (p x) : rg p x= -(1/max ‖x-ax p‖ 0.00004) := by
  rw [rg,Real.sqrt_monotone.map_max,sqrt_sq (norm_nonneg _),sqrt_sq (by norm_num)]
@[fun_prop] lemma rgs (p) : Slow (rg p) := .of_bounded (rgc p).measurable (1/0.00004) fun x => by
  --> ⊢ |rg p x| ≤ 1 / 4e-5
  rw [rge,abs_neg,abs_of_pos (by positivity)]; gcongr; /-> ⊢ 4e-5 ≤ max ‖x - ax p‖ 4e-5 -/ exact le_max_right ..
def VV (x : Space) := Wm 249 x+∑ a∈range 5, nuZ a*rg (nuP a) x+0.43
@[fun_prop] lemma VVc : Continuous VV := by have := (Wmp 249).1; unfold VV; /-> this : Continuous (Wm 249)  ⊢ Continuous fun x => Wm 249 x + ∑ a ∈ range 5, nuZ a * rg (nuP a) x + 0.43 -/ fun_prop
@[fun_prop] lemma VVs : Slow VV := by have := (Wmp 249).2.1; unfold VV; /-> this : Slow (Wm 249)  ⊢ Slow fun x => Wm 249 x + ∑ a ∈ range 5, nuZ a * rg (nuP a) x + 0.43 -/ fun_prop
lemma Zp (a) : 0 ≤ nuZ a := by unfold nuZ; split_ifs <;> norm_num
abbrev CZ (j : ℕ) : Cell := ⟨gz j,gz (j+1),0⟩
abbrev CR (i : ℕ) : Cell := ⟨gr i,gr (i+1),1⟩
def ell (m j i : ℕ) (z r : ℝ) := w1 m j i*(r^2-rC i)+v2 j i*(z-zC j)
def II (j i : ℕ) (f : ℝ → ℝ → ℝ) := (CZ j).I fun z => (CR i).I (f z)
def mn (f : ℝ → ℝ → ℝ) (j i : ℕ) := (CZ j).A fun z => (CR i).A (f z)
lemma zab {j z} (h : z∈Set.Icc (gz j) (gz (j+1))) : |z-zC j| ≤ hZ j/2 := by
  rw [abs_le,zC,hZ]; /-> ⊢ -((gz (j + 1) - gz j) / 2) ≤ z - (gz (j + 1) + gz j) / 2 ∧ z - (gz (j + 1) + gz j) / 2 ≤ (gz (j + 1) - gz j) / 2 -/ constructor <;> linarith [h.1,h.2]
variable (H : L.Facts)
include H
lemma gR {i} (h : i<nR+1) : gr i<gr (i+1) ∧ 0 ≤ gr i := H.2.1 i h
lemma gZ {j} (h : j<nZ+1) : gz j<gz (j+1) := H.2.2.1 j h
lemma gQ {a} (h : a∈range nQ) : 0<cq a ∧ 0<cw a := H.2.2.2.1 a (mem_range.1 h)
lemma MZ {j} (h : j<nZ+1) : (CZ j).M=hZ j := M0 (gZ H h).le
lemma MR {i} (h : i<nR+1) : (CR i).M=mR i := M1 (gR H h).1.le
lemma ellb {m j i z r} (hi : i<nR+1) (hz : z∈Set.Icc (gz j) (gz (j+1))) (hr : r∈Set.Icc (gr i) (gr (i+1))) : |ell m j i z r| ≤ osc m j i := by
  have : |r^2-rC i| ≤ mR i := by rw [abs_le,rC,mR]; /-> ⊢ -((gr (i + 1) ^ 2 - gr i ^ 2) / 2) ≤ r ^ 2 - (gr (i + 1) ^ 2 + gr i ^ 2) / 2 ∧ r ^ 2 - (gr (i + 1) ^ 2 + gr i ^ 2) / 2 ≤ (gr (i + 1) ^ 2 - gr i ^ 2) / 2 -/ constructor <;> nlinarith [hr.1,hr.2,(gR H hi).2]
  unfold ell osc; /-> ⊢ |w1 m j i * (r ^ 2 - rC i) + v2 j i * (z - zC j)| ≤ |w1 m j i| * mR i + |v2 j i| * (hZ j / 2) -/ grw [abs_add_le,abs_mul,abs_mul,this,zab hz]
lemma minor {j i z r} (hj : j<nZ+1) (hi : i<nR+1) (hz : z∈Set.Icc (gz j) (gz (j+1))) (hr : r∈Set.Icc (gr i) (gr (i+1))) (t) : w0 0 j i+ell 0 j i z r ≤ VV (P z r t) := by
  have g := (gR H hi).2
  --> g : 0 ≤ gr i
  have r0 := g.trans hr.1
  --> r0 : 0 ≤ r
  have n (p) : ‖P z r t-ax p‖^2=r^2+(z-p)^2 := by rw [axn,rhoP r0,P2]
  have zz := zab hz
  --> zz : |z - zC j| ≤ hZ j / 2
  have a := (Wmp 249).2.2.1 (P z r t) (sel j i) (Nat.le_of_lt_succ (H.2.2.2.2.2.1 j hj i hi).1)
  --> a : Ws (sel j i) (P z r t) ≤ Wm 249 (P z r t)
  obtain ⟨d,hd⟩ : ∃ d, d=r^2-rC i+(z-zC j)^2 := ⟨_,rfl⟩
  have b : ∑ a∈range nQ, (cq a*sof (1/√(wid (sel j i)+cw a)) (qC j i (cp a))+slC j i a*d+slC j i a*(2*(zC j-cp a))*(z-zC j))  ≤  ∑ a∈range nQ, cq a*softCoulomb (1/√(wid (sel j i)+cw a)) ‖P z r t-ax (cp a)‖ := sum_le_sum fun a ha => by
    --> a : ℕ;  ha : a ∈ range nQ
    --> ⊢ cq a * sof (1 / √(wid (sel j i) + cw a)) (qC j i (cp a)) + slC j i a * d + slC j i a * (2 * (zC j - cp a)) * (z - zC j) ≤ cq a * softCoulomb (1 / √(wid (sel j i) + cw a)) ‖P z r t - ax (cp a)‖
    have := (gQ H ha).1
    --> this : 0 < cq a
    rw [sofe,n]; grw [← soft (by positivity) (qC j i (cp a)) (r^2+_)]
    --> ⊢ … ≤ cq a * (sof (1 / √(wid (sel j i) + cw a)) (qC j i (cp a)) + sof1 (1 / √(wid (sel j i) + cw a)) (qC j i (cp a)) * (r ^ 2 + (z - cp a) ^ 2 - qC j i (cp a)))
    apply le_of_eq; simp only [slC,qC,hd]; ring
  have c : ∑ a∈range 5, (nuZ a*ch0 (dLo j i (nuP a)) (dHi j i (nuP a)) (qC j i (nuP a))+slN j i a*d+slN j i a*(2*(zC j-nuP a))*(z-zC j))  ≤  ∑ a∈range 5, nuZ a*rg (nuP a) (P z r t) := sum_le_sum fun a ha => by
    --> a : ℕ;  ha : a ∈ range 5
    --> ⊢ nuZ a * ch0 (dLo j i (nuP a)) (dHi j i (nuP a)) (qC j i (nuP a)) + slN j i a * d + slN j i a * (2 * (zC j - nuP a)) * (z - zC j) ≤ nuZ a * rg (nuP a) (P z r t)
    have := chord (a:=dLo j i (nuP a)) (b:=dHi j i (nuP a)) (r:=√(max (r^2+|z-nuP a|^2) (0.00004^2))) (by unfold dLo; positivity) (by
      --> ⊢ dLo j i (nuP a) ≤ √(max (r ^ 2 + |z - nuP a| ^ 2) (4e-5 ^ 2))
      unfold dLo; gcongr; /-> ⊢ gr i ≤ r -/ exact hr.1
      --> ⊢ max (|zC j - nuP a| - hZ j / 2) 0 ≤ |z - nuP a|
      exact max_le (by linarith [abs_sub_le (zC j) z (nuP a),abs_sub_comm z (zC j)]) (abs_nonneg _)) (by
      --> ⊢ √(max (r ^ 2 + |z - nuP a| ^ 2) (4e-5 ^ 2)) ≤ dHi j i (nuP a)
      unfold dHi; gcongr; exact hr.2; /-> ⊢ |z - nuP a| ≤ |zC j - nuP a| + hZ j / 2 -/ linarith [abs_sub_le z (zC j) (nuP a)])
    --> this : ch0 (dLo j i (nuP a)) (dHi j i (nuP a)) (√(max (r ^ 2 + |z - nuP a| ^ 2) (4e-5 ^ 2)) ^ 2) ≤ -(1 / √(max (r ^ 2 + |z - nuP a| ^ 2) (4e-5 ^ 2)))
    rw [sq_sqrt (by positivity),sq_abs] at this
    --> this : ch0 (dLo j i (nuP a)) (dHi j i (nuP a)) (max (r ^ 2 + (z - nuP a) ^ 2) (4e-5 ^ 2)) ≤ -(1 / √(max (r ^ 2 + (z - nuP a) ^ 2) (4e-5 ^ 2)))
    have mo : ch0 (dLo j i (nuP a)) (dHi j i (nuP a)) (r^2+(z-nuP a)^2) ≤ ch0 (dLo j i (nuP a)) (dHi j i (nuP a)) (max (r^2+(z-nuP a)^2) (0.00004^2)) := mul_le_mul_of_nonneg_right (sub_le_sub_right (le_max_left ..) _) (by unfold ch1 dLo dHi; /-> ⊢ 0 ≤ 1 / (√(max (gr i ^ 2 + max (|zC j - nuP a| - hZ j / 2) 0 ^ 2) (4e-5 ^ 2)) * √(max (gr (i + 1) ^ 2 + (|zC j - nuP a| + hZ j / 2) ^ 2) (4e-5 ^ 2)) * (√(max (gr i ^ 2 + max (|zC j - nuP a| - hZ j / 2) 0 ^ 2) (4e-5 ^ 2)) + √(max (gr (i + 1) ^ 2 + (|zC j - nuP a| + hZ j / 2) ^ 2) (4e-5 ^ 2)))) -/ positivity)
    rw [rg,n]; refine le_trans (le_of_eq ?_) (mul_le_mul_of_nonneg_left (mo.trans this) (Zp a))
    --> ⊢ … = nuZ a * ch0 (dLo j i (nuP a)) (dHi j i (nuP a)) (r ^ 2 + (z - nuP a) ^ 2)
    simp only [slN,qC,hd,ch0]; ring
  have e : min (v1 j i) 0*(hZ j/2)^2 ≤ v1 j i*(z-zC j)^2 :=
    (mul_le_mul_of_nonpos_left (sq_le_sq' (abs_le.1 zz).1 (abs_le.1 zz).2) (min_le_right ..)).trans (mul_le_mul_of_nonneg_right (min_le_left ..) (sq_nonneg _))
  simp only [sum_add_distrib,← sum_mul] at b c
  --> b : ∑ x ∈ range nQ, cq x * sof (1 / √(wid (sel j i) + cw x)) (qC j i (cp x)) + (∑ i_1 ∈ range nQ, slC j i i_1) * d + (∑ i_1 ∈ range nQ, slC j i i_1 * (2 * (zC j - cp i_1))) * (z - zC j) ≤ …
  --> c : ∑ x ∈ range 5, nuZ x * ch0 (dLo j i (nuP x)) (dHi j i (nuP x)) (qC j i (nuP x)) + (∑ i_1 ∈ range 5, slN j i i_1) * d + (∑ i_1 ∈ range 5, slN j i i_1 * (2 * (zC j - nuP i_1))) * (z - zC j) ≤ …
  subst hd
  --> b : … + (∑ i_1 ∈ range nQ, slC j i i_1) * (r ^ 2 - rC i + (z - zC j) ^ 2) + … ≤ …
  --> c : … + (∑ i_1 ∈ range 5, slN j i i_1) * (r ^ 2 - rC i + (z - zC j) ^ 2) + … ≤ …
  simp only [w0,ell,w1,v0,v1,v2,VV,Ws,Nat.cast_zero] at a e ⊢
  --> a : ∑ a ∈ range nQ, cq a * softCoulomb (1 / √(wid (sel j i) + cw a)) ‖P z r t - ax (cp a)‖ - 1 / √(2 * π * wid (sel j i)) ≤ Wm 249 (P z r t)
  --> e : min (∑ a ∈ range nQ, slC j i a + ∑ a ∈ range 5, slN j i a) 0 * (hZ j / 2) ^ 2 ≤ (∑ a ∈ range nQ, slC j i a + ∑ a ∈ range 5, slN j i a) * (z - zC j) ^ 2
  --> ⊢ (long)
  linear_combination a+b+c+e
lemma disc {m} (hm : m<2) (x : ℕ → ℕ → ℝ) : 0  ≤  ∑ j∈range (nZ+1), ∑ i∈range (nR+1), dg m j i*x j i^2+∑ j∈range (nZ+1), ∑ i∈range nR, cR m j i*(x j (i+1)-x j i)^2+∑ j∈range nZ, ∑ i∈range (nR+1), cZ m j i*(x (j+1) i-x j i)^2+∑ a∈range 7, (∑ j∈range (nZ+1), ∑ i∈range (nR+1), FF m a j i*(hZ j*mR i)*x j i)^2 := by
  have en := H.2.2.2.2.2.2.2.1 m hm
  --> en : (psd (nR + 1) fun p q => -SS m 0 p q) ∧ psd nS fun p q => SS m (nZ + 1) p q + if p = q then if p < nR + 1 then 0 else 1 else 0
  have st := H.2.2.2.2.2.2.2.2
  --> st : (∀ m < 2, ∀ j < nZ + 1, psd (nS + nS) fun p q => if p < nS then if q < nS then AF m j p q else CC m j p (q - nS) else if q < nS then CC m j q (p - nS) else BB m j (p - nS) (q - nS)) ∧ True
  try replace st := st.1
  --> st : ∀ m < 2, ∀ j < nZ + 1, psd (nS + nS) fun p q => if p < nS then if q < nS then AF m j p q else CC m j p (q - nS) else if q < nS then CC m j q (p - nS) else BB m j (p - nS) (q - nS)
  rw [AFe] at st
  --> st : ∀ m < 2, ∀ j < nZ + 1, psd (nS + nS) fun p q => if p < nS then if q < nS then AA m j p q else CC m j p (q - nS) else …
  let X (j i : ℕ) := if i<nR+1 then x (min j nZ) i else ∑ l∈range j, ∑ k∈range (nR+1), FF m (i-(nR+1)) l k*(hZ l*mR k)*x l k
  have sp (f g h : ℕ → ℝ) (u : ∀ i<nR+1, f i=g i) (v : ∀ a, f (nR+1+a)=h a) : ∑ i∈range nS, f i=∑ i∈range (nR+1), g i+∑ a∈range 7, h a := by
    rw [nS,sum_range_add _ _ 7]; simp only [v]; congr 1; /-> ⊢ ∑ x ∈ range (nR + 1), f x = ∑ i ∈ range (nR + 1), g i -/ exact sum_congr rfl fun i hi => u i (mem_range.1 hi)
  have no (a) : ¬nR+1+a<nR+1 := by omega
  have step (j) (hj : j∈range (nZ+1)) : quad nS (SS m (j+1)) (X (j+1))-quad nS (SS m j) (X j)  ≤  ∑ i∈range (nR+1), dg m j i*x j i^2+∑ i∈range nR, cR m j i*(x j (i+1)-x j i)^2+∑ i∈range (nR+1), cZ m j i*(x (min (j+1) nZ) i-x j i)^2 := by
    rw [mem_range] at hj
    --> hj : j < nZ + 1
    have xj (i) (h : i<nR+1) : X j i=x j i := by simp only [X,if_pos h,min_eq_left (Nat.le_of_lt_succ hj)]
    have S := psd_schur (A:=AA m j) (B:=BB m j) (C:=CC m j) (st m hm j hj) (X j) (X (j+1))
    --> S : 2 * ∑ i ∈ range nS, ∑ j_1 ∈ range nS, X j i * CC m j i j_1 * X (j + 1) j_1 ≤ quad nS (AA m j) (X j) + quad nS (BB m j) (X (j + 1))
    have e1 := sp (fun i => (if i<nR+1 then dg m j i else 0)*X j i^2) (fun i => dg m j i*x j i^2) (fun _ => 0) (fun i h => by simp only [if_pos h,xj i h]) (fun a => by simp only [if_neg (no a),zero_mul])
    --> e1 : ∑ i ∈ range nS, (if i < nR + 1 then dg m j i else 0) * X j i ^ 2 = ∑ i ∈ range (nR + 1), dg m j i * x j i ^ 2 + ∑ a ∈ range 7, 0
    have e2 : ∑ i∈range nR, cR m j i*((∑ k∈range nS, dif i k*X j k)*∑ k∈range nS, dif i k*X j k)=∑ i∈range nR, cR m j i*(x j (i+1)-x j i)^2 := sum_congr rfl fun i hi => by
      --> i : ℕ;  hi : i ∈ range nR
      --> ⊢ cR m j i * ((∑ k ∈ range nS, dif i k * X j k) * ∑ k ∈ range nS, dif i k * X j k) = …
      rw [mem_range] at hi
      --> hi : i < nR
      simp [dif,sub_mul,show i<nS by unfold nS; omega,show i+1<nS by unfold nS; omega,xj i (by omega),xj (i+1) (by omega),sq]
    let Y i := ∑ k∈range nS, GG m j i k*X j k
    have y (i) (hi : i∈range nS) : Y i=if i<nR+1 then x j i else X (j+1) i := by
      simp only [Y,GG,add_mul,sum_add_distrib]
      --> ⊢ ∑ x ∈ range nS, (if x = i then 1 else 0) * X j x + ∑ x ∈ range nS, (if i < nR + 1 then 0 else if x < nR + 1 then FF m (i - (nR + 1)) j x * (hZ j * mR x) else 0) * X j x = …
      rw [show ∑ k∈range nS, (if k=i then (1:ℝ) else 0)*X j k=X j i by simp [mem_range.1 hi]]
      --> ⊢ X j i + ∑ x ∈ range nS, (if i < nR + 1 then 0 else if x < nR + 1 then FF m (i - (nR + 1)) j x * (hZ j * mR x) else 0) * X j x = if i < nR + 1 then x j i else X (j + 1) i
      split_ifs with h
      --> h : i < nR + 1  ⊢ X j i + ∑ x ∈ range nS, 0 * X j x = x j i
      · simp [xj i h]
      --> h : ¬i < nR + 1  ⊢ X j i + ∑ x ∈ range nS, (if x < nR + 1 then … else 0) * X j x = X (j + 1) i
      · rw [sp _ (fun k => FF m (i-(nR+1)) j k*(hZ j*mR k)*x j k) (fun _ => 0) (fun i h => by simp only [if_pos h,xj i h]) (fun a => by simp only [if_neg (no a),zero_mul])]
        --> ⊢ X j i + (∑ i_1 ∈ range (nR + 1), FF m (i - (nR + 1)) j i_1 * (hZ j * mR i_1) * x j i_1 + ∑ a ∈ range 7, 0) = X (j + 1) i
        simp only [X,if_neg h,sum_range_succ _ j,sum_const_zero,add_zero]
    have e3 : ∑ i∈range nS, (gg m j i*(Y i*Y i)+gg m j i*X (j+1) i^2-2*(gg m j i*X (j+1) i*Y i))=∑ i∈range (nR+1), cZ m j i*(x (min (j+1) nZ) i-x j i)^2+∑ a∈range 7, 0 := by
      rw [sum_congr rfl fun i hi => by rw [y i hi]]
      --> ⊢ ∑ i ∈ range nS, (gg m j i * ((if i < nR + 1 then x j i else X (j + 1) i) * if i < nR + 1 then x j i else X (j + 1) i) + gg m j i * X (j + 1) i ^ 2 - 2 * (gg m j i * X (j + 1) i * if i < nR + 1 then x j i else X (j + 1) i)) = …
      refine sp _ _ _ (fun i h => ?_) fun a => by simp only [if_neg (no a)]; /-> a : ℕ  ⊢ gg m j (nR + 1 + a) * (X (j + 1) (nR + 1 + a) * X (j + 1) (nR + 1 + a)) + gg m j (nR + 1 + a) * X (j + 1) (nR + 1 + a) ^ 2 - 2 * (gg m j (nR + 1 + a) * X (j + 1) (nR + 1 + a) * X (j + 1) (nR + 1 + a)) = 0 -/ ring
      --> i : ℕ;  h : i < nR + 1
      --> ⊢ gg m j i * ((if i < nR + 1 then x j i else X (j + 1) i) * if i < nR + 1 then x j i else X (j + 1) i) + gg m j i * X (j + 1) i ^ 2 - 2 * (gg m j i * X (j + 1) i * if i < nR + 1 then x j i else X (j + 1) i) = cZ m j i * (x (min (j + 1) nZ) i - x j i) ^ 2
      simp only [X,gg,if_pos h]; split_ifs
      --> h✝ : j < nZ
      --> ⊢ cZ m j i * (x j i * x j i) + cZ m j i * x (min (j + 1) nZ) i ^ 2 - 2 * (cZ m j i * x (min (j + 1) nZ) i * x j i) = …
      · ring
      --> h✝ : ¬j < nZ
      --> ⊢ 1 * (x j i * x j i) + 1 * x (min (j + 1) nZ) i ^ 2 - 2 * (1 * x (min (j + 1) nZ) i * x j i) = …
      · rw [show min (j+1) nZ=j by omega]; /-> ⊢ 1 * (x j i * x j i) + 1 * x j i ^ 2 - 2 * (1 * x j i * x j i) = cZ m j i * (x j i - x j i) ^ 2 -/ ring
    have e4 : ∑ p∈range nS, ∑ q∈range nS, X j p*CC m j p q*X (j+1) q=∑ i∈range nS, gg m j i*X (j+1) i*Y i := by
      rw [sum_comm]; simp only [Y,mul_sum,CC]; congr! 2; /-> a✝¹ : x✝¹ ∈ range nS;  a✝ : x✝ ∈ range nS  ⊢ X j x✝ * (gg m j x✝¹ * GG m j x✝¹ x✝) * X (j + 1) x✝¹ = gg m j x✝¹ * X (j + 1) x✝¹ * (GG m j x✝¹ x✝ * X j x✝) -/ ring
    unfold AA BB at S
    --> S : … ≤ quad nS (fun p q => (SS m j p q + if p = q then if p < nR + 1 then dg m j p else 0 else 0) + ∑ i ∈ range nR, cR m j i * (dif i p * dif i q) + ∑ i ∈ range nS, gg m j i * (GG m j i p * GG m j i q)) (X j) + quad nS (fun p q => (if p = q then gg m j p else 0) - SS m (j + 1) p q) (X (j + 1))
    simp only [quad_add,quad_sub,quad_sum,quad_mul,quad_diagonal] at S
    --> S : … ≤ quad nS (SS m j) (X j) + ∑ i ∈ range nS, (if i < nR + 1 then dg m j i else 0) * X j i ^ 2 + ∑ x ∈ range nR, cR m j x * quad nS (fun i j => dif x i * dif x j) (X j) + ∑ x ∈ range nS, gg m j x * quad nS (fun i j_1 => GG m j x i * GG m j x j_1) (X j) + (∑ i ∈ range nS, gg m j i * X (j + 1) i ^ 2 - quad nS (SS m (j + 1)) (X (j + 1)))
    simp only [quad_outer] at S
    --> S : … ≤ … + ∑ x ∈ range nR, cR m j x * ((∑ i ∈ range nS, dif x i * X j i) * ∑ i ∈ range nS, dif x i * X j i) + ∑ x ∈ range nS, gg m j x * ((∑ i ∈ range nS, GG m j x i * X j i) * ∑ i ∈ range nS, GG m j x i * X j i) + …
    rw [e1,e2,e4] at S
    --> S : 2 * ∑ i ∈ range nS, gg m j i * X (j + 1) i * Y i ≤ quad nS (SS m j) (X j) + (∑ i ∈ range (nR + 1), dg m j i * x j i ^ 2 + ∑ a ∈ range 7, 0) + ∑ i ∈ range nR, cR m j i * (x j (i + 1) - x j i) ^ 2 + … + …
    rw [sum_sub_distrib,sum_add_distrib,← mul_sum] at e3
    --> e3 : ∑ x ∈ range nS, gg m j x * (Y x * Y x) + ∑ x ∈ range nS, gg m j x * X (j + 1) x ^ 2 - 2 * ∑ i ∈ range nS, gg m j i * X (j + 1) i * Y i = …
    simp only [Y,sum_const_zero] at e3 S; /-> e3 : ∑ x ∈ range nS, gg m j x * ((∑ k ∈ range nS, GG m j x k * X j k) * ∑ k ∈ range nS, GG m j x k * X j k) + … - 2 * ∑ x ∈ range nS, gg m j x * X (j + 1) x * ∑ k ∈ range nS, GG m j x k * X j k = … + 0;  S : 2 * ∑ x ∈ range nS, gg m j x * X (j + 1) x * ∑ k ∈ range nS, GG m j x k * X j k ≤ quad nS (SS m j) (X j) + (… + 0) + … + … + … -/ linarith
  have S := sum_le_sum step
  --> S : ∑ i ∈ range (nZ + 1), (quad nS (SS m (i + 1)) (X (i + 1)) - quad nS (SS m i) (X i)) ≤ ∑ i ∈ range (nZ + 1), (∑ i_1 ∈ range (nR + 1), dg m i i_1 * x i i_1 ^ 2 + ∑ i_1 ∈ range nR, cR m i i_1 * (x i (i_1 + 1) - x i i_1) ^ 2 + ∑ i_1 ∈ range (nR + 1), cZ m i i_1 * (x (min (i + 1) nZ) i_1 - x i i_1) ^ 2)
  rw [sum_range_sub (fun j => quad nS (SS m j) (X j)),sum_add_distrib,sum_add_distrib] at S
  --> S : quad nS (SS m (nZ + 1)) (X (nZ + 1)) - quad nS (SS m 0) (X 0) ≤ ∑ x_1 ∈ range (nZ + 1), ∑ i ∈ range (nR + 1), dg m x_1 i * x x_1 i ^ 2 + ∑ x_1 ∈ range (nZ + 1), ∑ i ∈ range nR, cR m x_1 i * (x x_1 (i + 1) - x x_1 i) ^ 2 + ∑ x_1 ∈ range (nZ + 1), ∑ i ∈ range (nR + 1), cZ m x_1 i * (x (min (x_1 + 1) nZ) i - x x_1 i) ^ 2
  have a := quad_nonneg en.1 (X 0)
  --> a : 0 ≤ quad (nR + 1) (fun p q => -SS m 0 p q) (X 0)
  have b := quad_nonneg en.2 (X (nZ+1))
  --> b : 0 ≤ quad nS (fun p q => SS m (nZ + 1) p q + if p = q then if p < nR + 1 then 0 else 1 else 0) (X (nZ + 1))
  rw [quad_neg] at a
  --> a : 0 ≤ -quad (nR + 1) (SS m 0) (X 0)
  rw [quad_add,quad_diagonal,sp _ (fun _ => 0) (fun a => (∑ j∈range (nZ+1), ∑ i∈range (nR+1), FF m a j i*(hZ j*mR i)*x j i)^2) (fun i h => by simp only [if_pos h,zero_mul]) (fun a => by simp only [X,if_neg (no a),one_mul,Nat.add_sub_cancel_left]),sum_const_zero] at b
  --> b : 0 ≤ quad nS (SS m (nZ + 1)) (X (nZ + 1)) + (0 + ∑ a ∈ range 7, (∑ j ∈ range (nZ + 1), ∑ i ∈ range (nR + 1), FF m a j i * (hZ j * mR i) * x j i) ^ 2)
  have c : quad nS (SS m 0) (X 0)=quad (nR+1) (SS m 0) (X 0) := by
    have this (a : ℕ) : X 0 (nR+1+a)=0 := by simp only [X,if_neg (no a),sum_range_zero]
    simp only [quad,nS,sum_range_add _ (nR+1) 7,this,mul_zero,zero_mul,sum_const_zero,add_zero]
  have d : ∑ j∈range (nZ+1), ∑ i∈range (nR+1), cZ m j i*(x (min (j+1) nZ) i-x j i)^2=∑ j∈range nZ, ∑ i∈range (nR+1), cZ m j i*(x (j+1) i-x j i)^2 := by
    rw [sum_range_succ,sum_congr rfl fun j hj => by rw [min_eq_left (show j+1 ≤ nZ from mem_range.1 hj)]]; /-> ⊢ … + ∑ i ∈ range (nR + 1), cZ m nZ i * (x (min (nZ + 1) nZ) i - x nZ i) ^ 2 = ∑ j ∈ range nZ, ∑ i ∈ range (nR + 1), cZ m j i * (x (j + 1) i - x j i) ^ 2 -/ simp
  linarith
lemma mne {j i} (hj : j<nZ+1) (hi : i<nR+1) (f) : II j i f=hZ j*mR i*mn f j i := by
  have a := (poi0 (gZ H hj)).2.1
  --> a : 0 < { a := gz j, b := gz (j + 1), p := 0 }.M
  have b := (poi1 (gR H hi).2 (gR H hi).1).2.1
  --> b : 0 < { a := gr i, b := gr (i + 1), p := 1 }.M
  rw [← MZ H hj,← MR H hi]; simp only [II,mn,Cell.A,Imul,CZ,CR]; /-> ⊢ ({ a := gz j, b := gz (j + 1), p := 0 }.I fun z => { a := gr i, b := gr (i + 1), p := 1 }.I (f z)) = { a := gz j, b := gz (j + 1), p := 0 }.M * { a := gr i, b := gr (i + 1), p := 1 }.M * ({ a := gz j, b := gz (j + 1), p := 0 }.M⁻¹ * ({ a := gr i, b := gr (i + 1), p := 1 }.M⁻¹ * { a := gz j, b := gz (j + 1), p := 0 }.I fun z => { a := gr i, b := gr (i + 1), p := 1 }.I (f z))) -/ field_simp
def en2 (u : Space → ℝ) (m n j i : ℕ) (z r : ℝ) := 0.49928*fz u n z r^2+0.49928*fr u n z r^2+(w0 m j i+ell m j i z r)*f0 u n z r^2
lemma sect {u : Space → ℝ} (hu : Test u) (m n) (hm : m<2) : 0 ≤ ∑ j∈range (nZ+1), ∑ i∈range (nR+1), II j i (en2 u m n j i)+∑ a∈range 7, (∑ j∈range (nZ+1), ∑ i∈range (nR+1), FF m a j i*(hZ j*mR i)*mn (f0 u n) j i)^2 := by
  obtain ⟨c0,c1,c2,dz,dr⟩ := fprop hu n
  --> c0 : Continuous fun p => f0 u n p.1 p.2;  c1 : Continuous fun p => fz u n p.1 p.2
  --> c2 : Continuous fun p => fr u n p.1 p.2
  --> dz : ∀ (r : ℝ), Der (fun x => f0 u n x r) fun x => fz u n x r
  --> dr : ∀ (z : ℝ), Der (f0 u n z) (fr u n z)
  unfold en2
  --> ⊢ 0 ≤ (∑ j ∈ range (nZ + 1), ∑ i ∈ range (nR + 1), II j i fun z r => 0.49928 * fz u n z r ^ 2 + 0.49928 * fr u n z r ^ 2 + (w0 m j i + ell m j i z r) * f0 u n z r ^ 2) + …
  generalize f0 u n=f at *; generalize fz u n=g at *; generalize fr u n=h at *
  --> f : ℝ → ℝ → ℝ;  c0 : Continuous fun p => f p.1 p.2;  g : ℝ → ℝ → ℝ
  --> c1 : Continuous fun p => g p.1 p.2;  dz : ∀ (r : ℝ), Der (fun x => f x r) fun x => g x r
  --> h : ℝ → ℝ → ℝ;  c2 : Continuous fun p => h p.1 p.2;  dr : ∀ (z : ℝ), Der (f z) (h z)
  --> ⊢ 0 ≤ (∑ j ∈ range (nZ + 1), ∑ i ∈ range (nR + 1), II j i fun z r => 0.49928 * g z r ^ 2 + 0.49928 * h z r ^ 2 + (w0 m j i + ell m j i z r) * f z r ^ 2) + ∑ a ∈ range 7, (∑ j ∈ range (nZ + 1), ∑ i ∈ range (nR + 1), FF m a j i * (hZ j * mR i) * mn f j i) ^ 2
  have K := H.2.2.2.2.2.2.1 m hm
  --> K : ∀ j < nZ + 1, ∀ i < nR + 1, 0 < eps m j i ∧ 0 < kZ m j i ∧ 0 < kR m j i
  have A (j) (hj : j∈range (nZ+1)) (i) (hi : i∈range (nR+1)) : dg m j i*mn f j i^2+kZ m j i*II j i (g · · ^2)+kR m j i*II j i (h · · ^2)  ≤  II j i fun z r => 0.49928*g z r^2+0.49928*h z r^2+(w0 m j i+ell m j i z r)*f z r^2 := by
    rw [mem_range] at hi hj
    --> hj : j < nZ + 1;  hi : i < nR + 1
    have := cell2 (poi0 (gZ H hj)) (poi1 (gR H hi).2 (gR H hi).1) f g h (ell m j i) c0 c1 c2 (by unfold C2 ell; fun_prop) dz dr (w0 m j i) (osc m j i) (eps m j i) (lam m j i) (K j hj i hi).1 (le_max_left ..) (le_max_right ..) (by
      --> ⊢ ({ a := gz j, b := gz (j + 1), p := 0 }.I fun z => { a := gr i, b := gr (i + 1), p := 1 }.I (ell m j i z)) = 0
      unfold ell; ilin
      --> ⊢ w1 m j i * ((….M * … fun x => x ^ 2) - { a := gr i, b := gr (i + 1), p := 1 }.M * ({ a := gz j, b := gz (j + 1), p := 0 }.M * rC i)) + v2 j i * ({ a := gz j, b := gz (j + 1), p := 0 }.I (HMul.hMul { a := gr i, b := gr (i + 1), p := 1 }.M) - { a := gr i, b := gr (i + 1), p := 1 }.M * ({ a := gz j, b := gz (j + 1), p := 0 }.M * zC j)) = 0
      rw [MZ H hj,MR H hi,Ieq (C:=CR i) (gR H hi).1.le,Ieq (C:=CZ j) (gZ H hj).le]
      --> ⊢ w1 m j i * ((hZ j * ∫ (x : ℝ) in (CR i).a..(CR i).b, x ^ (CR i).p * x ^ 2) - mR i * (hZ j * rC i)) + v2 j i * ((∫ (x : ℝ) in (CZ j).a..(CZ j).b, x ^ (CZ j).p * (mR i * x)) - mR i * (hZ j * zC j)) = 0
      simp only [pow_zero,one_mul,intervalIntegral.integral_const_mul,integral_id]
      --> ⊢ w1 m j i * ((hZ j * ∫ (x : ℝ) in gr i..gr (i + 1), x ^ 1 * x ^ 2) - mR i * (hZ j * rC i)) + v2 j i * ((∫ (x : ℝ) in gz j..gz (j + 1), mR i * x) - mR i * (hZ j * zC j)) = 0
      rw [intervalIntegral.integral_const_mul (mR i) (fun x => x)]
      --> ⊢ … + v2 j i * ((mR i * ∫ (x : ℝ) in gz j..gz (j + 1), x) - mR i * (hZ j * zC j)) = 0
      simp [← pow_succ',hZ,mR,zC,rC]; ring) (fun z hz r hr => ellb H hi hz hr)
    rw [MZ H hj,MR H hi] at this
    unfold II dg kZ kR mn; unfold ell at *; ilin; simp only [CZ,CR,hZ] at this ⊢; linarith
  have B (j) (hj : j∈range (nZ+1)) : ∑ i∈range nR, cR m j i*(mn f j (i+1)-mn f j i)^2 ≤ ∑ i∈range (nR+1), kR m j i*II j i (h · · ^2) := by
    rw [mem_range] at hj
    --> hj : j < nZ + 1
    have p : 0<(CZ j).M := (poi0 (gZ H hj)).2.1
    have := chain (f:=fun r => (CZ j).M⁻¹*(CZ j).I (f · r)) (g:=fun r => (CZ j).M⁻¹*(CZ j).I (h · r)) gr rA rB (kR m j) 1 nR (0<gr ·) (fun i hi => flux1 (gR H (by omega)).2 (gR H (by omega)).1) (fun i hi => (K j hj i (by omega)).2.2) (fun i hi => (gR H (i:=i) (by omega)).2.trans_lt (gR H (by omega)).1) (fun r => (Ider (CZ j) (fun r z => f z r) (fun r z => h z r) dr (by fun_prop) (by fun_prop) r).const_mul _) (by fun_prop)
    --> this : ∑ i ∈ range nR, 1 / (rB i / kR m j i + rA (i + 1) / kR m j (i + 1)) * (({ a := gr (i + 1), b := gr (i + 1 + 1), p := 1 }.A fun r => (CZ j).M⁻¹ * (CZ j).I fun x => f x r) - { a := gr i, b := gr (i + 1), p := 1 }.A fun r => (CZ j).M⁻¹ * (CZ j).I fun x => f x r) ^ 2 ≤ ∑ i ∈ range (nR + 1), kR m j i * { a := gr i, b := gr (i + 1), p := 1 }.I fun x => ((CZ j).M⁻¹ * (CZ j).I fun x_1 => h x_1 x) ^ 2
    have := mul_le_mul_of_nonneg_left this p.le
    --> this : (CZ j).M * … ≤ (CZ j).M * …
    rw [mul_sum,mul_sum] at this
    --> this : ∑ i ∈ range nR, (CZ j).M * (… * …) ≤ ∑ i ∈ range (nR + 1), (CZ j).M * (kR m j i * …)
    refine le_trans (le_of_eq (sum_congr rfl fun i _ => ?_)) (this.trans (sum_le_sum fun i hi => ?_))
    --> i : ℕ;  x✝ : i ∈ range nR
    --> ⊢ … = (CZ j).M * (1 / (rB i / kR m j i + rA (i + 1) / kR m j (i + 1)) * (({ a := gr (i + 1), b := gr (i + 1 + 1), p := 1 }.A fun r => (CZ j).M⁻¹ * (CZ j).I fun x => f x r) - { a := gr i, b := gr (i + 1), p := 1 }.A fun r => (CZ j).M⁻¹ * (CZ j).I fun x => f x r) ^ 2)
    · simp only [cR,mn,Cell.A,Imul,Iswap (CZ j) _ f c0,MZ H hj,CR]; ring
    --> i : ℕ;  hi : i ∈ range (nR + 1)
    --> ⊢ (CZ j).M * (kR m j i * { a := gr i, b := gr (i + 1), p := 1 }.I fun x => ((CZ j).M⁻¹ * (CZ j).I fun x_1 => h x_1 x) ^ 2) ≤ …
    · rw [mem_range] at hi
      --> hi : i < nR + 1
      rw [mul_left_comm]; refine mul_le_mul_of_nonneg_left ?_ (K j hj i hi).2.2.le
      --> ⊢ ((CZ j).M * …) ≤ II j i fun x1 x2 => h x1 x2 ^ 2
      rw [II,Iswap (CZ j) (CR i) (fun z r => h z r^2),← Imul]
      --> ⊢ (… fun x => (CZ j).M * …) ≤ (CR i).I fun y => (CZ j).I fun x => h x y ^ 2
      exact Imono (ok1 (gR H hi).2) fun r _ => le_trans (le_of_eq (by field_simp)) (jensen (C:=CZ j) (f:=(h · r)) ok0 p (by fun_prop))
  have C (i) (hi : i∈range (nR+1)) : ∑ j∈range nZ, cZ m j i*(mn f (j+1) i-mn f j i)^2 ≤ ∑ j∈range (nZ+1), kZ m j i*II j i (g · · ^2) := by
    rw [mem_range] at hi
    --> hi : i < nR + 1
    have p : 0<(CR i).M := (poi1 (gR H hi).2 (gR H hi).1).2.1
    have := chain (f:=fun z => (CR i).M⁻¹*(CR i).I (f z)) (g:=fun z => (CR i).M⁻¹*(CR i).I (g z)) gz (hZ · /2) (hZ · /2) (kZ m · i) 0 nZ (fun _ => True) (fun j hj => flux0 (gZ H (by omega))) (fun j hj => (K j (by omega) i hi).2.1) (by simp) (fun z => (Ider (CR i) f g dz c0 c1 z).const_mul _) (by fun_prop)
    --> this : ∑ i_1 ∈ range nZ, 1 / (hZ i_1 / 2 / kZ m i_1 i + hZ (i_1 + 1) / 2 / kZ m (i_1 + 1) i) * (({ a := gz (i_1 + 1), b := gz (i_1 + 1 + 1), p := 0 }.A fun z => (CR i).M⁻¹ * (CR i).I (f z)) - { a := gz i_1, b := gz (i_1 + 1), p := 0 }.A fun z => (CR i).M⁻¹ * (CR i).I (f z)) ^ 2 ≤ ∑ i_1 ∈ range (nZ + 1), kZ m i_1 i * { a := gz i_1, b := gz (i_1 + 1), p := 0 }.I fun x => ((CR i).M⁻¹ * (CR i).I (g x)) ^ 2
    have := mul_le_mul_of_nonneg_left this p.le
    --> this : (CR i).M * … ≤ (CR i).M * …
    rw [mul_sum,mul_sum] at this
    --> this : ∑ i_1 ∈ range nZ, (CR i).M * (… * …) ≤ ∑ i_1 ∈ range (nZ + 1), (CR i).M * (kZ m i_1 i * …)
    refine le_trans (le_of_eq (sum_congr rfl fun j _ => ?_)) (this.trans (sum_le_sum fun j hj => ?_))
    --> j : ℕ;  x✝ : j ∈ range nZ
    --> ⊢ … = (CR i).M * (1 / (hZ j / 2 / kZ m j i + hZ (j + 1) / 2 / kZ m (j + 1) i) * (({ a := gz (j + 1), b := gz (j + 1 + 1), p := 0 }.A fun z => (CR i).M⁻¹ * (CR i).I (f z)) - { a := gz j, b := gz (j + 1), p := 0 }.A fun z => (CR i).M⁻¹ * (CR i).I (f z)) ^ 2)
    · simp only [cZ,mn,Cell.A,Imul,MR H hi,CZ]; ring
    --> j : ℕ;  hj : j ∈ range (nZ + 1)
    --> ⊢ (CR i).M * (kZ m j i * { a := gz j, b := gz (j + 1), p := 0 }.I fun x => ((CR i).M⁻¹ * (CR i).I (g x)) ^ 2) ≤ …
    · rw [mem_range] at hj
      --> hj : j < nZ + 1
      rw [mul_left_comm]; refine mul_le_mul_of_nonneg_left ?_ (K j hj i hi).2.1.le
      --> ⊢ ((CR i).M * …) ≤ II j i fun x1 x2 => g x1 x2 ^ 2
      rw [II,← Imul]
      --> ⊢ (… fun x => (CR i).M * ((CR i).M⁻¹ * (CR i).I (g x)) ^ 2) ≤ (CZ j).I fun z => (CR i).I fun x2 => g z x2 ^ 2
      exact Imono ok0 fun z _ => le_trans (le_of_eq (by field_simp)) (jensen (C:=CR i) (f:=g z) (ok1 (gR H hi).2) p (by fun_prop))
  have A := sum_le_sum fun j hj => sum_le_sum (A j hj)
  --> A : ∑ i ∈ range (nZ + 1), ∑ i_1 ∈ range (nR + 1), ((dg m i i_1 * mn f i i_1 ^ 2 + kZ m i i_1 * II i i_1 fun x1 x2 => g x1 x2 ^ 2) + kR m i i_1 * II i i_1 fun x1 x2 => h x1 x2 ^ 2) ≤ ∑ i ∈ range (nZ + 1), ∑ i_1 ∈ range (nR + 1), II i i_1 fun z r => … + (w0 m i i_1 + ell m i i_1 z r) * f z r ^ 2
  have C := sum_le_sum C
  --> C : ∑ i ∈ range (nR + 1), … ≤ ∑ i ∈ range (nR + 1), …
  rw [sum_comm,sum_comm (s:=range (nR+1))] at C
  --> C : ∑ y ∈ range nZ, ∑ x ∈ range (nR + 1), cZ m y x * (mn f (y + 1) x - mn f y x) ^ 2 ≤ ∑ y ∈ range (nZ + 1), ∑ x ∈ range (nR + 1), kZ m y x * II y x fun x1 x2 => g x1 x2 ^ 2
  simp only [sum_add_distrib] at A
  --> A : ((∑ x ∈ range (nZ + 1), ∑ x_1 ∈ range (nR + 1), dg m x x_1 * mn f x x_1 ^ 2 + ∑ x ∈ range (nZ + 1), ∑ x_1 ∈ range (nR + 1), kZ m x x_1 * II x x_1 fun x1 x2 => g x1 x2 ^ 2) + ∑ x ∈ range (nZ + 1), ∑ x_1 ∈ range (nR + 1), kR m x x_1 * II x x_1 fun x1 x2 => h x1 x2 ^ 2) ≤ …
  linarith [sum_le_sum B,disc H hm (mn f)]
end W
end
end

-- Module D
section
noncomputable section
namespace W
open QM Real Finset Numerics
abbrev Rg (p : ℕ×ℕ) := ring' (gz p.1) (gz (p.1+1)) (gr p.2) (gr (p.2+1))
def Ix := range (nZ+1) ×ˢ range (nR+1)
lemma mI {p} : p∈Ix ↔ p.1<nZ+1 ∧ p.2<nR+1 := by simp only [Ix,mem_product,mem_range]
lemma uniq {e : ℕ → ℝ} {n i j x} (h : ∀ i<n, e i<e (i+1)) (hi : i<n) (a : e i<x) (b : x ≤ e (j+1)) : i ≤ j := by
  by_contra c
  have : ∀ k, j+1 ≤ k → k<n → x ≤ e k := by
    intro k hk; induction k,hk using Nat.le_induction with
    | base => exact fun _ => b
    | succ k _ ih => exact fun l => (ih (by omega)).trans (h k (by omega)).le
  linarith [this i (by omega) hi]
lemma exi (e : ℕ → ℝ) (n x) (a : e 0<x) (b : x ≤ e n) : ∃ i<n, e i<x ∧ x ≤ e (i+1) := by
  induction n with
  | zero => linarith
  | succ n ih =>
    rcases le_or_gt x (e n) with h|h
    · obtain ⟨i,p,q⟩ := ih h; exact ⟨i,by omega,q⟩
    · exact ⟨n,by omega,h,b⟩
def ang (n : ℕ) (x : Space) := tr n (x 0/rho x) (x 1/rho x)
lemma angP {n z r t} (h : 0<r) : ang n (P z r t)=tt n t := by simp [ang,tt,rhoP h.le,h.ne']
lemma xr (x : Space) : |x 0| ≤ rho x ∧ |x 1| ≤ rho x := ⟨abs_le_sqrt (by nlinarith),abs_le_sqrt (by nlinarith)⟩
lemma rho0 (x) : 0 ≤ rho x := sqrt_nonneg _
@[fun_prop] lemma angs (n) : Slow (ang n) := by
  have s (k) (h : ∀ x : Space, |x k| ≤ rho x) : Slow fun x : Space => x k/rho x := .of_bounded (by fun_prop) 1 fun x => by
    --> k : Fin 3;  h : ∀ (x : Space), |x.ofLp k| ≤ rho x;  x : Space  ⊢ |x.ofLp k / rho x| ≤ 1
    rw [abs_div,abs_of_nonneg (rho0 x)]; /-> ⊢ |x.ofLp k| / rho x ≤ 1 -/ exact div_le_one_of_le₀ (h x) (rho0 x)
  unfold ang tr; split_ifs
  --> h✝ : n = 0  ⊢ Slow fun x => (√(2 * π))⁻¹
  exacts [by fun_prop,(s 0 (xr · |>.1)).const_mul _,(s 1 (xr · |>.2)).const_mul _]
def ind (p : ℕ×ℕ) : Space → ℝ := (Rg p).indicator 1
@[fun_prop] lemma indr (p) : Rapid (ind p) := by
  refine ⟨measurable_one.indicator (ringm ..),fun n => ⟨(1+√(gr (p.2+1)^2+(max |gz p.1| |gz (p.1+1)|)^2))^n,fun x => ?_⟩⟩
  --> n : ℕ;  x : Space
  --> ⊢ (1 + ‖x‖) ^ n * |ind p x| ≤ (1 + √(gr (p.2 + 1) ^ 2 + max |gz p.1| |gz (p.1 + 1)| ^ 2)) ^ n
  by_cases h : x∈Rg p
  --> h : x ∈ Rg p
  · rw [ind,Set.indicator_of_mem h,Pi.one_apply,abs_one,mul_one]; gcongr
    --> ⊢ ‖x‖ ≤ √(gr (p.2 + 1) ^ 2 + max |gz p.1| |gz (p.1 + 1)| ^ 2)
    have := axn x 0
    --> this : ‖x - ax 0‖ ^ 2 = rho x ^ 2 + (x.ofLp 2 - 0) ^ 2
    rw [show ax 0=0 by ext i; fin_cases i <;> rfl,sub_zero,sub_zero,← sq_abs (x 2)] at this
    --> this : ‖x‖ ^ 2 = rho x ^ 2 + |x.ofLp 2| ^ 2
    apply le_sqrt_of_sq_le; rw [this]; have := rho0 x; gcongr
    --> this : 0 ≤ rho x  ⊢ rho x ≤ gr (p.2 + 1)
    exacts [h.2.2,abs_le_max_abs_abs h.1.1.le h.1.2]
  --> h : x ∉ Rg p
  · rw [ind,Set.indicator_of_notMem h,abs_zero,mul_zero]; /-> ⊢ 0 ≤ (1 + √(gr (p.2 + 1) ^ 2 + max |gz p.1| |gz (p.1 + 1)| ^ 2)) ^ n -/ positivity
def ff (n a : ℕ) (x : Space) := ang n x*∑ p∈Ix, FF (min n 1) a p.1 p.2*ind p x
@[fun_prop] lemma ffr (n a) : Rapid (ff n a) := by unfold ff; /-> ⊢ Rapid fun x => ang n x * ∑ p ∈ Ix, FF (min n 1) a p.1 p.2 * ind p x -/ fun_prop
lemma ffi (n a) {g : Space → ℝ} (hg : Rapid g) : ∫ x, ff n a x*g x=∑ p∈Ix, FF (min n 1) a p.1 p.2*∫ x in Rg p, ang n x*g x := by
  simp only [ff,mul_sum,sum_mul]; rw [integral_finsetSum _ (fun _ _ => by fun_prop)]
  --> ⊢ ∑ i ∈ Ix, ∫ (a_1 : Space), ang n a_1 * (FF (min n 1) a i.1 i.2 * ind i a_1) * g a_1 = …
  refine sum_congr rfl fun p _ => ?_
  --> p : ℕ × ℕ;  x✝ : p ∈ Ix
  --> ⊢ ∫ (a_1 : Space), ang n a_1 * (FF (min n 1) a p.1 p.2 * ind p a_1) * g a_1 = …
  rw [← integral_indicator (ringm ..),← integral_const_mul]; congr 1; ext x
  --> x : Space
  --> ⊢ ang n x * (FF (min n 1) a p.1 p.2 * ind p x) * g x = FF (min n 1) a p.1 p.2 * (ring' (gz p.1) (gz (p.1 + 1)) (gr p.2) (gr (p.2 + 1))).indicator (fun x => ang n x * g x) x
  simp only [ind,Set.indicator,Rg]; split_ifs <;> simp; /-> h✝ : x ∈ ring' (gz p.1) (gz (p.1 + 1)) (gr p.2) (gr (p.2 + 1))  ⊢ ang n x * FF (min n 1) a p.1 p.2 * g x = FF (min n 1) a p.1 p.2 * (ang n x * g x) -/ ring
lemma nucs : nuclei=nucleiOf 5 nuZ nuX := rfl
def vn (x : Space) := -∑ a∈range 5, nuZ a*(1/‖x-ax (nuP a)‖)
lemma vne (x : Space) : (nuclei.map fun n => n.1/‖x-n.2‖).sum= -vn x := by
  rw [nucs,sum_nucleiOf]; /-> ⊢ ∑ a ∈ range 5, (nuZ a, !₂[nuX a 0, nuX a 1, nuX a 2]).1 / ‖x - (nuZ a, !₂[nuX a 0, nuX a 1, nuX a 2]).2‖ = -vn x -/ simp [vn,nuX,ax,div_eq_mul_inv]
@[fun_prop] lemma vnw : Weight vn := by unfold vn; fun_prop
lemma enn : nuclearRepulsion nuclei=Enn := by rw [nucs,nuclearRepulsion_nucleiOf]; rfl
variable (H : L.Facts)
include H
lemma dis {p q x} (hp : p∈Ix) (hq : q∈Ix) (a : x∈Rg p) (b : x∈Rg q) : p=q := by
  rw [mI] at hp hq
  --> hp : p.1 < nZ + 1 ∧ p.2 < nR + 1;  hq : q.1 < nZ + 1 ∧ q.2 < nR + 1
  have z := fun j => @gZ H j; have r := fun i h => (@gR H i h).1
  --> z : ∀ j < nZ + 1, gz j < gz (j + 1);  r : ∀ i < nR + 1, gr i < gr (i + 1)
  exact Prod.ext ((uniq z hp.1 a.1.1 b.1.2).antisymm (uniq z hq.1 b.1.1 a.1.2)) ((uniq r hp.2 a.2.1 b.2.2).antisymm (uniq r hq.2 b.2.1 a.2.2))
lemma ffn (n a) : ∫ x, ff n a x^2=∑ p∈Ix, FF (min n 1) a p.1 p.2^2*(hZ p.1*mR p.2) := by
  simp only [sq]; rw [ffi n a (ffr n a)]
  --> ⊢ ∑ p ∈ Ix, FF (min n 1) a p.1 p.2 * ∫ (x : Space) in Rg p, ang n x * ff n a x = ∑ x ∈ Ix, FF (min n 1) a x.1 x.2 * FF (min n 1) a x.1 x.2 * (hZ x.1 * mR x.2)
  refine sum_congr rfl fun p hp => ?_
  --> p : ℕ × ℕ;  hp : p ∈ Ix  ⊢ … = FF (min n 1) a p.1 p.2 * FF (min n 1) a p.1 p.2 * (hZ p.1 * mR p.2)
  have e : Set.EqOn (fun x => ang n x*ff n a x) (fun x => FF (min n 1) a p.1 p.2*ang n x^2) (Rg p) := fun x hx => by
    --> x : Space;  hx : x ∈ Rg p
    --> ⊢ (fun x => ang n x * ff n a x) x = (fun x => FF (min n 1) a p.1 p.2 * ang n x ^ 2) x
    simp only [ff]; rw [sum_eq_single_of_mem p hp fun q hq ne => by rw [ind,Set.indicator_of_notMem fun h => ne (dis H hq hp h hx),mul_zero],ind,Set.indicator_of_mem hx,Pi.one_apply]; /-> ⊢ ang n x * (ang n x * (FF (min n 1) a p.1 p.2 * 1)) = FF (min n 1) a p.1 p.2 * ang n x ^ 2 -/ ring
  rw [mI] at hp
  --> hp : p.1 < nZ + 1 ∧ p.2 < nR + 1
  rw [setIntegral_congr_fun (ringm ..) e,cyl (gR H hp.2).2 ((Integrable.integrableOn (by fun_prop)).congr_fun e (ringm ..)) (fun _ _ t => FF (min n 1) a p.1 p.2*tt n t^2) (fun _ => by fun_prop) (fun z r t h => by simp only [angP h])]
  --> ⊢ (FF (min n 1) a p.1 p.2 * { a := gz p.1, b := gz (p.1 + 1), p := 0 }.I fun z => { a := gr p.2, b := gr (p.2 + 1), p := 1 }.I fun r => T.I fun t => FF (min n 1) a p.1 p.2 * tt n t ^ 2) = …
  simp only [Imul,tt1,Iconst,MZ H hp.1,MR H hp.2]; /-> ⊢ FF (min n 1) a p.1 p.2 * (FF (min n 1) a p.1 p.2 * (mR p.2 * (hZ p.1 * 1))) = … -/ ring
lemma ffu (n a) {u : Space → ℝ} (hu : Test u) : ∫ x, ff n a x*u x=∑ p∈Ix, FF (min n 1) a p.1 p.2*(hZ p.1*mR p.2)*mn (f0 u n) p.1 p.2 := by
  rw [ffi n a (by fun_prop)]
  --> ⊢ ∑ p ∈ Ix, FF (min n 1) a p.1 p.2 * ∫ (x : Space) in Rg p, ang n x * u x = …
  refine sum_congr rfl fun p hp => ?_
  --> p : ℕ × ℕ;  hp : p ∈ Ix
  --> ⊢ FF (min n 1) a p.1 p.2 * ∫ (x : Space) in Rg p, ang n x * u x = FF (min n 1) a p.1 p.2 * (hZ p.1 * mR p.2) * mn (f0 u n) p.1 p.2
  rw [mI] at hp
  --> hp : p.1 < nZ + 1 ∧ p.2 < nR + 1
  have := hu.smooth.continuous
  --> this : Continuous u
  rw [mul_assoc,← mne H hp.1 hp.2,cyl (gR H hp.2).2 (Integrable.integrableOn (by fun_prop)) (fun z r t => tt n t*u (P z r t)) (fun _ => by fun_prop) (fun z r t h => by simp only [angP h])]; /-> ⊢ (FF (min n 1) a p.1 p.2 * { a := gz p.1, b := gz (p.1 + 1), p := 0 }.I fun z => { a := gr p.2, b := gr (p.2 + 1), p := 1 }.I fun r => T.I fun t => tt n t * u (P z r t)) = FF (min n 1) a p.1 p.2 * II p.1 p.2 (f0 u n) -/ rfl
lemma far (x : Space) (h0 : 0<rho x) (h : x∉⋃ p∈Ix, Rg p) : 0 ≤ VV x := by
  obtain ⟨a,b,c,d,e⟩ := H.1
  --> a : gr 0 = 0;  b : gz 0 < -55;  c : 55 < gz (nZ + 1);  d : 55 < gr (nR + 1)
  --> e : 1 / √(2 * π * wid 0) < 1e-2
  have : 55<rho x ∨ x 2< -55 ∨ 55<x 2 := by
    by_contra! k
    --> k : rho x ≤ 55 ∧ -55 ≤ x.ofLp 2 ∧ x.ofLp 2 ≤ 55  ⊢ False
    obtain ⟨j,hj,u⟩ := exi gz (nZ+1) (x 2) (by linarith) (by linarith)
    --> j : ℕ;  hj : j < nZ + 1;  u : gz j < x.ofLp 2 ∧ x.ofLp 2 ≤ gz (j + 1)
    obtain ⟨i,hi,v⟩ := exi gr (nR+1) (rho x) (by linarith) (by linarith)
    --> i : ℕ;  hi : i < nR + 1;  v : gr i < rho x ∧ rho x ≤ gr (i + 1)
    exact h (Set.mem_iUnion₂.2 ⟨(j,i),mI.2 ⟨hj,hi⟩,u,v⟩)
  have r (a) : -(1/50) ≤ rg (nuP a) x := by
    have p : -5 ≤ nuP a ∧ nuP a ≤ 5 := by unfold nuP; /-> ⊢ (-5 ≤ if a = 0 then -2.57 else if a = 1 then 0 else if a = 2 then 2.57 else if a = 3 then -4.794 else 4.794) ∧ (if a = 0 then -2.57 else if a = 1 then 0 else if a = 2 then 2.57 else if a = 3 then -4.794 else 4.794) ≤ 5 -/ split_ifs <;> norm_num
    rw [rg]; gcongr; refine le_sqrt_of_sq_le (le_max_of_le_left ?_)
    --> ⊢ 50 ^ 2 ≤ ‖x - ax (nuP a)‖ ^ 2
    rw [axn]; /-> ⊢ 50 ^ 2 ≤ rho x ^ 2 + (x.ofLp 2 - nuP a) ^ 2 -/ rcases this with h|h|h <;> nlinarith [sq_nonneg (x 2-nuP a),sq_nonneg (rho x)]
  have r := sum_le_sum (s:=range 5) fun a _ => mul_le_mul_of_nonneg_left (r a) (Zp a)
  --> r : ∑ i ∈ range 5, nuZ i * -(1 / 50) ≤ ∑ i ∈ range 5, nuZ i * rg (nuP i) x
  rw [← sum_mul,show ∑ a∈range 5, nuZ a=18 by norm_num [sum_range_succ,nuZ]] at r
  --> r : 18 * -(1 / 50) ≤ ∑ i ∈ range 5, nuZ i * rg (nuP i) x
  have w := (Wmp 249).2.2.1 x 0 (by omega)
  --> w : Ws 0 x ≤ Wm 249 x
  have : 0 ≤ ∑ a∈range nQ, cq a*softCoulomb (1/√(wid 0+cw a)) ‖x-ax (cp a)‖ := sum_nonneg fun a h => mul_nonneg (gQ H h).1.le (softCoulomb_nonneg (by positivity) _)
  unfold VV; unfold Ws at w; /-> w : ∑ a ∈ range nQ, cq a * softCoulomb (1 / √(wid 0 + cw a)) ‖x - ax (cp a)‖ - 1 / √(2 * π * wid 0) ≤ Wm 249 x  ⊢ 0 ≤ Wm 249 x + ∑ a ∈ range 5, nuZ a * rg (nuP a) x + 0.43 -/ linarith
lemma one {u : Space → ℝ} (hu : Test u) : 0 ≤ (∫ x, (0.49928*gradSq u x+VV x*u x^2))+∑ p∈range 3 ×ˢ range 7, (∫ x, ff p.1 p.2 x*u x)^2 := by
  have c := hu.smooth.continuous
  --> c : Continuous u
  have cg : Continuous (gradSq u) := by have := pdc hu; unfold gradSq; /-> this : ∀ (v : Space), Continuous (pd v u)  ⊢ Continuous fun x => ∑ k, pd (unit k) u x ^ 2 -/ fun_prop
  have I : Integrable fun x => 0.49928*gradSq u x+VV x*u x^2 := by fun_prop
  have ms : MeasurableSet (⋃ p∈Ix, Rg p) := Finset.measurableSet_biUnion _ fun _ _ => ringm ..
  have o : 0 ≤ ∫ x in (⋃ p∈Ix, Rg p)ᶜ, (0.49928*gradSq u x+VV x*u x^2) := by
    have : ∀ᵐ x : Space, x 0≠0 := (PiLp.volume_preserving_ofLp (Fin 3)).quasiMeasurePreserving.ae (Measure.ae_eval_ne (fun _ : Fin 3 => (volume : Measure ℝ)) 0 0)
    refine setIntegral_nonneg_ae ms.compl (this.mono fun x a b => ?_)
    --> x : Space;  a : x.ofLp 0 ≠ 0;  b : x ∈ (⋃ p ∈ Ix, Rg p)ᶜ  ⊢ 0 ≤ 0.49928 * gradSq u x + VV x * u x ^ 2
    have := far H x ((abs_pos.2 a).trans_le (xr x).1) b
    --> this : 0 ≤ VV x
    unfold gradSq; /-> ⊢ 0 ≤ 0.49928 * ∑ k, pd (unit k) u x ^ 2 + VV x * u x ^ 2 -/ positivity
  rw [← integral_add_compl ms I,integral_biUnion_finset Ix (s:=Rg) (fun _ _ => ringm ..) (fun p hp q hq n => Set.disjoint_left.2 fun x a b => n (dis H hp hq a b)) fun _ _ => I.integrableOn]
  --> ⊢ 0 ≤ ∑ i ∈ Ix, ∫ (x : Space) in Rg i, … ∂volume + ∫ (x : Space) in (⋃ p ∈ Ix, Rg p)ᶜ, 0.49928 * gradSq u x + VV x * u x ^ 2 ∂volume + …
  have A (p) (hp : p∈Ix) : II p.1 p.2 (en2 u 0 0 p.1 p.2)+II p.1 p.2 (en2 u 1 1 p.1 p.2)+II p.1 p.2 (en2 u 1 2 p.1 p.2) ≤ ∫ x in Rg p, (0.49928*gradSq u x+VV x*u x^2) := by
    obtain ⟨hj,hi⟩ := mI.1 hp
    --> hj : p.1 < nZ + 1;  hi : p.2 < nR + 1
    rw [cyl (gR H hi).2 I.integrableOn (fun z r t => 0.49928*gradSq u (P z r t)+VV (P z r t)*u (P z r t)^2) (fun _ => by fun_prop) (fun _ _ _ _ => rfl)]
    --> ⊢ … ≤ { a := gz p.1, b := gz (p.1 + 1), p := 0 }.I fun z => { a := gr p.2, b := gr (p.2 + 1), p := 1 }.I fun r => T.I fun t => 0.49928 * gradSq u (P z r t) + VV (P z r t) * u (P z r t) ^ 2
    generalize p.1=j at *; generalize p.2=i at *
    --> j : ℕ;  hj : j < nZ + 1;  i : ℕ;  hi : i < nR + 1
    --> ⊢ II j i (en2 u 0 0 j i) + II j i (en2 u 1 1 j i) + II j i (en2 u 1 2 j i) ≤ { a := gz j, b := gz (j + 1), p := 0 }.I fun z => { a := gr i, b := gr (i + 1), p := 1 }.I …
    have ce (m n) : Continuous fun p : ℝ×ℝ => en2 u m n j i p.1 p.2 := by
      obtain ⟨a,b,c,-⟩ := fprop hu n
      --> a : Continuous fun p => f0 u n p.1 p.2;  b : Continuous fun p => fz u n p.1 p.2
      --> c : Continuous fun p => fr u n p.1 p.2
      exact (((b.pow 2).const_mul _).add ((c.pow 2).const_mul _)).add (Continuous.mul (by unfold ell; fun_prop) (a.pow 2))
    have ad (f g h k : ℝ → ℝ → ℝ) (_ : C2 f) (_ : C2 g) (_ : C2 h) (_ : C2 k) (l : ∀ z∈Set.Icc (gz j) (gz (j+1)), ∀ r∈Set.Icc (gr i) (gr (i+1)), f z r+g z r+h z r ≤ k z r) : II j i f+II j i g+II j i h ≤ II j i k := by
      unfold C2 at *
      --> x✝³ : Continuous fun p => f p.1 p.2;  x✝² : Continuous fun p => g p.1 p.2
      --> x✝¹ : Continuous fun p => h p.1 p.2;  x✝ : Continuous fun p => k p.1 p.2
      have := Imono (C:=CZ j) ok0 fun z hz => Imono (C:=CR i) (ok1 (gR H hi).2) (l z hz)
      --> this : ((CZ j).I fun z => (CR i).I fun x => f z x + g z x + h z x) ≤ (CZ j).I fun z => (CR i).I (k z)
      ilin at this; /-> this : ((((CZ j).I fun x => (CR i).I (f x)) + (CZ j).I fun x => (CR i).I (g x)) + (CZ j).I fun x => (CR i).I (h x)) ≤ (CZ j).I fun z => (CR i).I (k z) -/ exact this
    refine ad _ _ _ _ (ce 0 0) (ce 1 1) (ce 1 2) (by unfold C2; fun_prop) fun z hz r hr => ?_
    --> z : ℝ;  hz : z ∈ Set.Icc (gz j) (gz (j + 1));  r : ℝ;  hr : r ∈ Set.Icc (gr i) (gr (i + 1))
    --> ⊢ en2 u 0 0 j i z r + en2 u 1 1 j i z r + en2 u 1 2 j i z r ≤ …
    have e (m : ℕ) : w0 m j i+ell m j i z r=w0 0 j i+ell 0 j i z r+m*0.49928*(2*tg i-tg i^2*r^2) := by simp only [w0,ell,w1]; push_cast; /-> ⊢ v0 j i + min (v1 j i) 0 * (hZ j / 2) ^ 2 + 0.49928 * ↑m * (2 * tg i - tg i ^ 2 * rC i) + ((v1 j i - 0.49928 * ↑m * tg i ^ 2) * (r ^ 2 - rC i) + v2 j i * (z - zC j)) = v0 j i + min (v1 j i) 0 * (hZ j / 2) ^ 2 + 0.49928 * 0 * (2 * tg i - tg i ^ 2 * rC i) + ((v1 j i - 0.49928 * 0 * tg i ^ 2) * (r ^ 2 - rC i) + v2 j i * (z - zC j)) + … -/ ring
    have := angular hu z r 0.49928 (w0 0 j i+ell 0 j i z r) (2*tg i-tg i^2*r^2) (by norm_num) (by linarith [sq_nonneg (tg i*r^2-1)]) (by
      --> ⊢ 0 ≤ w0 0 j i + ell 0 j i z r + 4 * 0.49928 * (2 * tg i - tg i ^ 2 * r ^ 2)
      have := e 4; push_cast at this
      --> this : w0 4 j i + ell 4 j i z r = w0 0 j i + ell 0 j i z r + 4 * 0.49928 * (2 * tg i - tg i ^ 2 * r ^ 2)
      linarith [(H.2.2.2.2.2.1 j hj i hi).2,(abs_le.1 (ellb H (m:=4) hi hz hr)).1])
    refine le_trans (le_of_eq ?_) (this.trans (Imono (C:=T) ok0 fun t _ => ?_))
    --> ⊢ … = 0.49928 * fz u 0 z r ^ 2 + 0.49928 * fr u 0 z r ^ 2 + (w0 0 j i + ell 0 j i z r) * f0 u 0 z r ^ 2 + (0.49928 * fz u 1 z r ^ 2 + 0.49928 * fr u 1 z r ^ 2 + (w0 0 j i + ell 0 j i z r + 0.49928 * (2 * tg i - tg i ^ 2 * r ^ 2)) * f0 u 1 z r ^ 2) + (0.49928 * fz u 2 z r ^ 2 + 0.49928 * fr u 2 z r ^ 2 + (w0 0 j i + ell 0 j i z r + 0.49928 * (2 * tg i - tg i ^ 2 * r ^ 2)) * f0 u 2 z r ^ 2)
    · simp only [en2,e 1]; push_cast; ring
    --> t : ℝ;  x✝ : t ∈ Set.Icc T.a T.b
    --> ⊢ 0.49928 * gradSq u (P z r t) + (w0 0 j i + ell 0 j i z r) * u (P z r t) ^ 2 ≤ …
    · grw [minor H hj hi hz hr t]
  have A := sum_le_sum A
  --> A : ∑ i ∈ Ix, (II i.1 i.2 (en2 u 0 0 i.1 i.2) + II i.1 i.2 (en2 u 1 1 i.1 i.2) + II i.1 i.2 (en2 u 1 2 i.1 i.2)) ≤ ∑ i ∈ Ix, ∫ (x : Space) in Rg i, …
  grw [← o]
  --> ⊢ 0 ≤ ∑ i ∈ Ix, ∫ (x : Space) in Rg i, 0.49928 * gradSq u x + VV x * u x ^ 2 ∂volume + 0 + ∑ p ∈ range 3 ×ˢ range 7, (∫ (x : Space), ff p.1 p.2 x * u x) ^ 2
  simp only [Ix,sum_add_distrib,sum_product,ffu H _ _ hu] at A ⊢
  --> A : ∑ x ∈ range (nZ + 1), ∑ x_1 ∈ range (nR + 1), II x x_1 (en2 u 0 0 x x_1) + ∑ x ∈ range (nZ + 1), ∑ x_1 ∈ range (nR + 1), II x x_1 (en2 u 1 1 x x_1) + ∑ x ∈ range (nZ + 1), ∑ x_1 ∈ range (nR + 1), II x x_1 (en2 u 1 2 x x_1) ≤ ∑ x ∈ range (nZ + 1), ∑ y ∈ range (nR + 1), ∫ (x : Space) in Rg (x, y), …
  --> ⊢ 0 ≤ ∑ x ∈ range (nZ + 1), ∑ y ∈ range (nR + 1), ∫ (x : Space) in Rg (x, y), … ∂volume + 0 + ∑ x ∈ range 3, ∑ x_1 ∈ range 7, (∑ x_2 ∈ range (nZ + 1), ∑ x_3 ∈ range (nR + 1), FF (min x 1) x_1 x_2 x_3 * (hZ x_2 * mR x_3) * mn (f0 u x) x_2 x_3) ^ 2
  rw [sum_range_succ _ 2,sum_range_succ _ 1,sum_range_one]
  --> ⊢ 0 ≤ … + (∑ x ∈ range 7, (∑ x_1 ∈ range (nZ + 1), ∑ x_2 ∈ range (nR + 1), FF (min 0 1) x x_1 x_2 * (hZ x_1 * mR x_2) * mn (f0 u 0) x_1 x_2) ^ 2 + ∑ x ∈ range 7, (∑ x_1 ∈ range (nZ + 1), ∑ x_2 ∈ range (nR + 1), FF (min 1 1) x x_1 x_2 * (hZ x_1 * mR x_2) * mn (f0 u 1) x_1 x_2) ^ 2 + ∑ x ∈ range 7, (∑ x_1 ∈ range (nZ + 1), ∑ x_2 ∈ range (nR + 1), FF (min 2 1) x x_1 x_2 * (hZ x_1 * mR x_2) * mn (f0 u 2) x_1 x_2) ^ 2)
  simp only [show min 0 1=0 from rfl,show min 2 1=1 from rfl,min_self]
  --> ⊢ 0 ≤ … + (∑ x ∈ range 7, (∑ x_1 ∈ range (nZ + 1), ∑ x_2 ∈ range (nR + 1), FF 0 x x_1 x_2 * (hZ x_1 * mR x_2) * mn (f0 u 0) x_1 x_2) ^ 2 + ∑ x ∈ range 7, (∑ x_1 ∈ range (nZ + 1), ∑ x_2 ∈ range (nR + 1), FF 1 x x_1 x_2 * (hZ x_1 * mR x_2) * mn (f0 u 1) x_1 x_2) ^ 2 + ∑ x ∈ range 7, (∑ x_1 ∈ range (nZ + 1), ∑ x_2 ∈ range (nR + 1), FF 1 x x_1 x_2 * (hZ x_1 * mR x_2) * mn (f0 u 2) x_1 x_2) ^ 2)
  linarith [sect H hu 0 0 (by omega),sect H hu 1 1 (by omega),sect H hu 1 2 (by omega)]
lemma lower : AtLeast (molecule 18 9 nuclei) ELow := by
  intro ψ hψ hP
  --> ψ : (Fin 18 → Space) → ℝ;  hψ : Test ψ;  hP : (molecule 18 9 nuclei).Allowed ψ
  --> ⊢ ELow * ∫ (x : Fin 18 → Space), ψ x ^ 2 ≤ (molecule 18 9 nuclei).energy ψ
  have ws := (Wmp 249).2.1
  --> ws : Slow (Wm 249)
  have O (u : Space → ℝ) (hu : Test u) : -0.43*∫ y, u y^2  ≤  form₁ (fun x => vn x+Wm 249 x) u u+∑ p∈range 3 ×ˢ range 7, 1*(∫ x, ff p.1 p.2 x*u x)^2 := by
    have o := one H hu
    --> o : 0 ≤ (∫ (x : Space), 0.49928 * gradSq u x + VV x * u x ^ 2) + ∑ p ∈ range 3 ×ˢ range 7, (∫ (x : Space), ff p.1 p.2 x * u x) ^ 2
    have h (p) : ∫ x, rg p x*u x^2  ≤  0.00004*(∫ x, gradSq u x)-∫ x, 1/‖x-ax p‖*u x^2 := by
      have : ∫ x, rg p x*u x^2 ≤ ∫ x, (0.00001*(1/‖x-ax p‖^2*u x^2)-1/‖x-ax p‖*u x^2) := by
        refine integral_mono (by fun_prop) (by fun_prop) fun x => ?_
        --> x : Space  ⊢ rg p x * u x ^ 2 ≤ 1e-5 * (1 / ‖x - ax p‖ ^ 2 * u x ^ 2) - 1 / ‖x - ax p‖ * u x ^ 2
        simp only [rge,← mul_assoc,← sub_mul]; gcongr
        --> ⊢ -(1 / max ‖x - ax p‖ 4e-5) ≤ 1e-5 * (1 / ‖x - ax p‖ ^ 2) - 1 / ‖x - ax p‖
        rw [← one_div_pow]
        --> ⊢ -(1 / max ‖x - ax p‖ 4e-5) ≤ 1e-5 * (1 / ‖x - ax p‖) ^ 2 - 1 / ‖x - ax p‖
        rcases max_choice ‖x-ax p‖ 0.00004 with h|h <;> rw [h]
        --> h : max ‖x - ax p‖ 4e-5 = ‖x - ax p‖
        --> ⊢ -(1 / ‖x - ax p‖) ≤ 1e-5 * (1 / ‖x - ax p‖) ^ 2 - 1 / ‖x - ax p‖
        · linarith [sq_nonneg (1/‖x-ax p‖)]
        --> h : max ‖x - ax p‖ 4e-5 = 4e-5  ⊢ -(1 / 4e-5) ≤ 1e-5 * (1 / ‖x - ax p‖) ^ 2 - 1 / ‖x - ax p‖
        · linarith [sq_nonneg (1/‖x-ax p‖-50000)]
      rw [integral_sub (by fun_prop) (by fun_prop),integral_const_mul] at this
      --> this : ∫ (x : Space), rg p x * u x ^ 2 ≤ (1e-5 * ∫ (a : Space), 1 / ‖a - ax p‖ ^ 2 * u a ^ 2) - ∫ (a : Space), 1 / ‖a - ax p‖ * u a ^ 2
      linarith [hardy hu (ax p)]
    have h := sum_le_sum (s:=range 5) fun a _ => mul_le_mul_of_nonneg_left (h (nuP a)) (Zp a)
    --> h : ∑ i ∈ range 5, nuZ i * ∫ (x : Space), rg (nuP i) x * u x ^ 2 ≤ ∑ i ∈ range 5, nuZ i * ((4e-5 * ∫ (x : Space), gradSq u x) - ∫ (x : Space), 1 / ‖x - ax (nuP i)‖ * u x ^ 2)
    simp only [mul_sub,sum_sub_distrib,← sum_mul,show ∑ a∈range 5, nuZ a=18 by norm_num [sum_range_succ,nuZ]] at h
    --> h : … ≤ 18 * (4e-5 * ∫ (x : Space), gradSq u x) - ∑ x ∈ range 5, nuZ x * ∫ (x_1 : Space), 1 / ‖x_1 - ax (nuP x)‖ * u x_1 ^ 2
    rw [form₁_self (by fun_prop) hu.trial]
    --> ⊢ -0.43 * ∫ (y : Space), u y ^ 2 ≤ ((∫ (x : Space), gradSq u x) / 2 + ∫ (x : Space), (vn x + Wm 249 x) * u x ^ 2) + …
    simp only [VV,vn,add_mul,sum_mul,neg_mul,mul_assoc,one_mul] at o ⊢
    --> o : 0 ≤ (∫ (x : Space), 0.49928 * gradSq u x + (Wm 249 x * u x ^ 2 + ∑ x_1 ∈ range 5, nuZ x_1 * (rg (nuP x_1) x * u x ^ 2) + 0.43 * u x ^ 2)) + …
    --> ⊢ -(0.43 * ∫ (y : Space), u y ^ 2) ≤ ((∫ (x : Space), gradSq u x) / 2 + ∫ (x : Space), -∑ x_1 ∈ range 5, nuZ x_1 * (1 / ‖x - ax (nuP x_1)‖ * u x ^ 2) + Wm 249 x * u x ^ 2) + ∑ x ∈ range 3 ×ˢ range 7, (∫ (x_1 : Space), ff x.1 x.2 x_1 * u x_1) ^ 2
    simp (disch := fun_prop) only [integral_add,integral_neg,integral_finsetSum,integral_const_mul] at o ⊢
    --> o : 0 ≤ (0.49928 * ∫ (a : Space), gradSq u a) + (((∫ (a : Space), Wm 249 a * u a ^ 2) + ∑ x ∈ range 5, nuZ x * ∫ (a : Space), rg (nuP x) a * u a ^ 2) + 0.43 * ∫ (a : Space), u a ^ 2) + …
    --> ⊢ -(0.43 * ∫ (y : Space), u y ^ 2) ≤ (∫ (x : Space), gradSq u x) / 2 + ((-∑ x ∈ range 5, nuZ x * ∫ (a : Space), 1 / ‖a - ax (nuP x)‖ * u a ^ 2) + ∫ (a : Space), Wm 249 a * u a ^ 2) + …
    linarith
  have F (s) := filling_squares (up:=9) s (by omega) hP hψ (by fun_prop) (fun p _ => ffr (Prod.fst p) p.2) (fun _ _ => zero_le_one) O
  --> F : ∀ (s : ℕ), (↑(spinCount 18 9 s) * -0.43 - ∑ a ∈ range 3 ×ˢ range 7, 1 * ∫ (y : Space), ff a.1 a.2 y ^ 2) * ∫ (x : Config 18), ψ x ^ 2 ≤ ∑ i with spin 9 i = s, ((∫ (x : Config 18), gradSqOf i ψ x) / 2 + ∫ (x : Config 18), (vn (x i) + Wm 249 (x i)) * ψ x ^ 2)
  have F := add_spins (F 0) (F 1)
  --> F : ((↑(spinCount 18 9 0) * -0.43 - …) * ∫ (x : Config 18), ψ x ^ 2) + (↑(spinCount 18 9 1) * -0.43 - ∑ a ∈ range 3 ×ˢ range 7, 1 * ∫ (y : Space), ff a.1 a.2 y ^ 2) * ∫ (x : Config 18), ψ x ^ 2 ≤ ∑ i, …
  have t : ∑ p∈range 3 ×ˢ range 7, 1*∫ x, ff p.1 p.2 x^2=trc 0+2*trc 1 := by
    simp only [ffn H,Ix,sum_product,one_mul]
    --> ⊢ ∑ x ∈ range 3, ∑ x_1 ∈ range 7, ∑ x_2 ∈ range (nZ + 1), ∑ x_3 ∈ range (nR + 1), FF (min x 1) x_1 x_2 x_3 ^ 2 * (hZ x_2 * mR x_3) = trc 0 + 2 * trc 1
    rw [sum_range_succ _ 2,sum_range_succ _ 1,sum_range_one]
    --> ⊢ ∑ x ∈ range 7, ∑ x_1 ∈ range (nZ + 1), ∑ x_2 ∈ range (nR + 1), FF (min 0 1) x x_1 x_2 ^ 2 * (hZ x_1 * mR x_2) + ∑ x ∈ range 7, ∑ x_1 ∈ range (nZ + 1), ∑ x_2 ∈ range (nR + 1), FF (min 1 1) x x_1 x_2 ^ 2 * (hZ x_1 * mR x_2) + ∑ x ∈ range 7, ∑ x_1 ∈ range (nZ + 1), ∑ x_2 ∈ range (nR + 1), FF (min 2 1) x x_1 x_2 ^ 2 * (hZ x_1 * mR x_2) = trc 0 + 2 * trc 1
    change trc 0+trc 1+trc 1=_; /-> ⊢ trc 0 + trc 1 + trc 1 = trc 0 + 2 * trc 1 -/ ring
  have V : ∫ x, (∑ i, (vn (x i)+Wm 249 (x i))*ψ x^2+(Enn-JJ/2)*ψ x^2) ≤ ∫ x, (molecule 18 9 nuclei).potential x*ψ x^2 := by
    refine integral_mono_ae (by fun_prop) (by fun_prop) (ae_distinct.mono fun x hx => ?_)
    --> x : Config 18;  hx : ∀ (i j : Fin 18), i ≠ j → x i ≠ x j  ⊢ (fun x => …) x ≤ (fun x => …) x
    simp only [← sum_mul,← add_mul]; gcongr
    --> ⊢ ∑ i, (vn (x i) + Wm 249 (x i)) + (Enn - JJ / 2) ≤ (molecule 18 9 nuclei).potential x
    choose k hk e using (Wmp 249).2.2.2
    --> k : Space → ℕ;  hk : ∀ (x : Space), k x ≤ 249;  e : ∀ (x : Space), Wm 249 x = Ws (k x) x
    have o := (onsager_clouds x (w:=fun i => wid (k (x i))) (fun i => H.2.2.2.2.1 _ (Nat.lt_succ_of_le (hk _))) (range nQ) cq (fun a => ax (cp a)) (v:=cw) fun a h => (gQ H h).2).trans (sum_le_sum fun i _ => sum_le_sum fun j hj => softCoulomb_le _ (norm_sub_pos_iff.2 (hx i j (mem_Iio.1 hj).ne')))
    --> o : ∑ i, (∑ a ∈ range nQ, cq a * softCoulomb (1 / √(wid (k (x i)) + cw a)) ‖x i - ax (cp a)‖ - 1 / √(2 * π * wid (k (x i)))) - (∑ a ∈ range nQ, ∑ b ∈ range nQ, cq a * softCoulomb (1 / √(cw a + cw b)) ‖ax (cp a) - ax (cp b)‖ * cq b) / 2 ≤ ∑ i, ∑ i_1 < i, 1 / ‖x i - x i_1‖
    have n (u a b) : softCoulomb u ‖ax a-ax b‖=sof u ((a-b)^2) := by rw [sofe,axn]; /-> ⊢ sof u (rho (ax a) ^ 2 + ((ax a).ofLp 2 - b) ^ 2) = sof u ((a - b) ^ 2) -/ simp [rho,ax]
    simp only [n] at o
    --> o : … - (∑ x ∈ range nQ, ∑ x_1 ∈ range nQ, cq x * sof (1 / √(cw x + cw x_1)) ((cp x - cp x_1) ^ 2) * cq x_1) / 2 ≤ ∑ i, ∑ i_1 < i, 1 / ‖x i - x i_1‖
    change ∑ i, Ws (k (x i)) (x i)-JJ/2 ≤ _ at o
    --> o : ∑ i, Ws (k (x i)) (x i) - JJ / 2 ≤ ∑ i, ∑ i_1 < i, 1 / ‖x i - x i_1‖
    simp only [molecule,coulomb,vne,enn,e,sub_neg_eq_add,sum_add_distrib]; /-> ⊢ ∑ x_1, vn (x x_1) + ∑ x_1, Ws (k (x x_1)) (x x_1) + (Enn - JJ / 2) ≤ ∑ x_1, ∑ j < x_1, 1 / ‖x x_1 - x j‖ + ∑ x_1, vn (x x_1) + Enn -/ linarith
  rw [integral_add (by fun_prop) (by fun_prop),integral_finsetSum _ (fun _ _ => by fun_prop),integral_const_mul] at V
  --> V : (∑ i, ∫ (a : Fin 18 → Space), (vn (a i) + Wm 249 (a i)) * ψ a ^ 2) + (Enn - JJ / 2) * ∫ (a : Fin 18 → Space), ψ a ^ 2 ≤ …
  rw [energy_eq (by fun_prop) hψ.trial]
  --> ⊢ … ≤ ∑ i, (∫ (x : Config 18), gradSqOf i ψ x) / (2 * (molecule 18 9 nuclei).mass i) + ∫ (x : Fin 18 → Space), (molecule 18 9 nuclei).potential x * ψ x ^ 2
  rw [t,sum_add_distrib,show spinCount 18 9 0=9 from rfl,show spinCount 18 9 1=9 from rfl] at F
  --> F : ((↑9 * -0.43 - (trc 0 + 2 * trc 1)) * ∫ (x : Config 18), ψ x ^ 2) + (↑9 * -0.43 - (trc 0 + 2 * trc 1)) * ∫ (x : Config 18), ψ x ^ 2 ≤ ∑ x, (∫ (x_1 : Config 18), gradSqOf x ψ x_1) / 2 + ∑ x, ∫ (x_1 : Config 18), (vn (x_1 x) + Wm 249 (x_1 x)) * ψ x_1 ^ 2
  simp only [show ∀ i, (molecule 18 9 nuclei).mass i=1 from fun _ => rfl,mul_one,ELow]
  --> ⊢ (Enn - JJ / 2 - 18 * 0.43 - 2 * (trc 0 + 2 * trc 1)) * ∫ (x : Fin 18 → Space), ψ x ^ 2 ≤ ∑ x, (∫ (x_1 : Config 18), gradSqOf x ψ x_1) / 2 + …
  push_cast at F; /-> F : ((9 * -0.43 - (trc 0 + 2 * trc 1)) * ∫ (x : Config 18), ψ x ^ 2) + (9 * -0.43 - (trc 0 + 2 * trc 1)) * ∫ (x : Config 18), ψ x ^ 2 ≤ … -/ linarith
end W
end
end

-- Module V
section
noncomputable section
namespace W
open QM Real Finset Numerics
def bs (p : ℕ) := gto (ba p) (.toLp 2 fun k => bA p k) 0
def hg (a : ℕ) (x : Space) := hermiteGauss (pe a) 0 ((.toLp 2 fun k => pc a k : Space)-x)
abbrev orb := combine nB bs oU
lemma tri (f : ℕ → ℕ → ℝ) (n) (h : ∀ a b, f a b=f b a) : ∑ a∈range n, ∑ b∈range n, f a b=∑ a∈range n, (f a a+2*∑ b∈range a, f a b) := …  -- left out, as it's much like another proof
lemma hc0 (p) (X : Space) : hermiteCoulomb 0 p 0 X=boys 0 (p*(X 0^2+X 1^2+X 2^2)) := by
  rw [show (0:Fin 3 → ℕ)=![0,0,0] by decide,hermiteCoulomb_zero]; simp
lemma gIe {e a b : ℝ} (c) (h : 0<e) (l : a ≤ b) : ∫ x in Set.Ioc a b, exp (-e*(c-x)^2)=gI e c a b := by
  have k (x) : -e*(c-x)^2= -(√e*(x-c))^2 := by rw [mul_pow,sq_sqrt h.le]; /-> ⊢ -e * (c - x) ^ 2 = -(e * (x - c) ^ 2) -/ ring
  simp only [k]
  --> ⊢ ∫ (x : ℝ) in Set.Ioc a b, rexp (-(√e * (x - c)) ^ 2) = gI e c a b
  rw [← intervalIntegral.integral_of_le l,intervalIntegral.integral_comp_sub_right (fun x => exp (-(√e*x)^2)),intervalIntegral.integral_comp_mul_left (fun x => exp (-x^2)) (sqrt_pos.2 h).ne',← intervalIntegral.integral_interval_sub_left (a:=0) (Continuous.intervalIntegrable (by fun_prop) _ _) (Continuous.intervalIntegrable (by fun_prop) _ _),gI,Numerics.erf,Numerics.erf,smul_eq_mul]; field_simp
def strip (s : ℕ) (x : Space) : ℝ := if x 0∈Set.Ioc (sx s) (sx (s+1)) ∧ x 1∈Set.Ioc (-sy s) (sy s) then 1 else 0
@[fun_prop] lemma strips (s) : Slow (strip s) := .of_bounded (Measurable.ite ((measurableSet_Ioc.preimage (f:=fun x : Space => x 0) (by fun_prop)).inter (measurableSet_Ioc.preimage (f:=fun x : Space => x 1) (by fun_prop))) measurable_const measurable_const) 1 fun x => by unfold strip; /-> ⊢ |if x.ofLp 0 ∈ Set.Ioc (sx s) (sx (s + 1)) ∧ x.ofLp 1 ∈ Set.Ioc (-sy s) (sy s) then 1 else 0| ≤ 1 -/ split_ifs <;> simp
lemma stint (s) (f : Space → ℝ) (h : Trial f) : Integrable (fun x => strip s x*(f x*f x)) := by fun_prop
def rep (f g : Space → ℝ) := ∫ x, ∫ y, f x*g y/‖x-y‖
variable (H : U.Facts)
include H
lemma bst (p) (h : p<nB) : Trial (bs p) := by have := H.1 p h; unfold bs; /-> this : 0 < ba p  ⊢ Trial (gto (ba p) (WithLp.toLp 2 fun k => bA p ↑k) 0) -/ fun_prop (disch := assumption)
lemma pep {a} (h : a∈range nP) : 0<pe a := H.2.1 a (mem_range.1 h)
lemma hgr (a) (h : a∈range nP) : Rapid (hg a) := by have := pep H h; unfold hg; /-> this : 0 < pe a  ⊢ Rapid fun x => hermiteGauss (pe a) 0 ((WithLp.toLp 2 fun k => pc a ↑k) - x) -/ fun_prop (disch := assumption)
lemma orbs : Orbitals 9 orb := orbitals_of_gramSchmidt (bst H) oS co oW (fun p hp q hq => by
  --> ⊢ ∫ (y : Space), bs p y * bs q y = oS p q
  unfold bs; rw [gto_overlap (add_pos (H.1 p hp) (H.1 q hq)),oS,prod_range]; rfl) (fun j _ i _ => by rw [oW]) (fun i p => by rw [oU]) H.2.2.2.1
lemma dens (i j x) : orb i x*orb j x=∑ a∈range nP, oD i j a*hg a x := by
  simp only [orb,combine,oD]; rw [sum_mul_sum]; simp only [sum_mul]; rw [sum_comm (s:=range nP)]
  --> ⊢ ∑ i_1 ∈ range nB, ∑ j_1 ∈ range nB, oU i i_1 * bs i_1 x * (oU j j_1 * bs j_1 x) = ∑ y ∈ range nB, ∑ x_1 ∈ range nP, (if par x_1 y < nB ∧ ix y (par x_1 y) = x_1 then oU i y * oU j (par x_1 y) * oK y (par x_1 y) else 0) * hg x_1 x
  refine sum_congr rfl fun p hp => ?_
  --> p : ℕ;  hp : p ∈ range nB
  --> ⊢ ∑ j_1 ∈ range nB, oU i p * bs p x * (oU j j_1 * bs j_1 x) = ∑ x_1 ∈ range nP, (if par x_1 p < nB ∧ ix p (par x_1 p) = x_1 then oU i p * oU j (par x_1 p) * oK p (par x_1 p) else 0) * hg x_1 x
  rw [mem_range] at hp
  --> hp : p < nB
  have K := fun q h => H.2.2.1 p hp q (mem_range.1 h)
  --> K : ∀ q ∈ range nB, ix p q < nP ∧ par (ix p q) p = q ∧ pe (ix p q) = ba p + ba q ∧ ∀ k < 3, pm (ix p q) k = ba p * bA p k + ba q * bA q k
  simp only [ite_mul,zero_mul]; rw [← sum_filter]
  --> ⊢ … = ∑ a ∈ range nP with par a p < nB ∧ ix p (par a p) = a, oU i p * oU j (par a p) * oK p (par a p) * hg a x
  refine sum_nbij' (ix p) (par · p) (fun q h => ?_) (fun a h => mem_range.2 (mem_filter.1 h).2.1) (fun q h => (K q h).2.1) (fun a h => (mem_filter.1 h).2.2) fun q h => ?_
  --> q : ℕ;  h : q ∈ range nB  ⊢ ix p q ∈ {a ∈ range nP | par a p < nB ∧ ix p (par a p) = a}
  · simp [(K q h).1,(K q h).2.1,mem_range.1 h]
  --> q : ℕ;  h : q ∈ range nB
  --> ⊢ oU i p * bs p x * (oU j q * bs q x) = oU i p * oU j (par (ix p q) p) * oK p (par (ix p q) p) * hg (ix p q) x
  obtain ⟨-,a,b,c⟩ := K q h
  --> a : par (ix p q) p = q;  b : pe (ix p q) = ba p + ba q
  --> c : ∀ k < 3, pm (ix p q) k = ba p * bA p k + ba q * bA q k
  have := add_pos (H.1 p hp) (H.1 q (mem_range.1 h))
  --> this : 0 < ba p + ba q
  have : bs p x*bs q x=oK p q*hg (ix p q) x := by
    simp only [bs,gto,hg,hermiteGauss_zero,oK,Pi.zero_apply,pow_zero,prod_const_one,one_mul,← exp_add]
    --> ⊢ rexp (-ba p * ‖x - WithLp.toLp 2 fun k => bA p ↑k‖ ^ 2 + -ba q * ‖x - WithLp.toLp 2 fun k => bA q ↑k‖ ^ 2) = rexp (-(ba p * ba q / (ba p + ba q)) * ∑ k ∈ range 3, (bA p k - bA q k) ^ 2 + -pe (ix p q) * ‖(WithLp.toLp 2 fun k => pc (ix p q) ↑k) - x‖ ^ 2)
    congr 1; simp [EuclideanSpace.norm_sq_eq,Fin.sum_univ_three,sum_range_succ,pc,b,c]; field_simp; ring
  rw [a]; /-> ⊢ oU i p * bs p x * (oU j q * bs q x) = oU i p * oU j q * oK p q * hg (ix p q) x -/ linear_combination oU i p*oU j q*this
lemma pot {v : Space → ℝ} (hv : Weight v) : ∑ i∈range 9, ∫ x, v x*(orb i x*orb i x)=∑ a∈range nP, oR a*∫ x, v x*hg a x := by
  simp only [dens H,oR,sum_mul,mul_sum]; rw [sum_comm]; refine sum_congr rfl fun i _ => ?_
  --> i : ℕ;  x✝ : i ∈ range 9
  --> ⊢ ∫ (x : Space), ∑ i_1 ∈ range nP, v x * (oD i i i_1 * hg i_1 x) = ∑ x ∈ range nP, oD i i x * ∫ (x_1 : Space), v x_1 * hg x x_1
  rw [integral_finsetSum _ fun a h => by have := hgr H a h; /-> a : ℕ;  h : a ∈ range nP;  this : Rapid (hg a)  ⊢ Integrable (fun x => v x * (oD i i a * hg a x)) volume -/ fun_prop]
  --> ⊢ ∑ i_1 ∈ range nP, ∫ (a : Space), v a * (oD i i i_1 * hg i_1 a) = …
  simp only [mul_left_comm (v _),integral_const_mul]
lemma twoe : 2*∑ i∈range 9, ∑ j∈range 9, rep (orb i*orb i) (orb j*orb j)-∑ i∈range 9, ∑ j∈range 9, rep (orb i*orb j) (orb j*orb i)=Etwo := by
  have e (i j k l) : rep (orb i*orb j) (orb k*orb l)=∑ p∈range nP ×ˢ range nP, eri p.1 p.2*(oD i j p.1*oD k l p.2) := by
    simp only [rep,Pi.mul_apply,dens H]
    --> ⊢ ∫ (x : Space) (y : Space), ((∑ a ∈ range nP, oD i j a * hg a x) * ∑ a ∈ range nP, oD k l a * hg a y) / ‖x - y‖ = …
    rw [repulsion_sum_sum _ _ _ _ (hgr H) (hgr H),sum_product]; simp only [mul_sum]
    --> ⊢ ∑ x ∈ range nP, ∑ i_1 ∈ range nP, oD i j x * (oD k l i_1 * ∫ (x_1 : Space) (y : Space), hg x x_1 * hg i_1 y / ‖x_1 - y‖) = ∑ x ∈ range nP, ∑ x_1 ∈ range nP, eri x x_1 * (oD i j x * oD k l x_1)
    refine sum_congr rfl fun a ha => sum_congr rfl fun b hb => ?_
    --> a : ℕ;  ha : a ∈ range nP;  b : ℕ;  hb : b ∈ range nP
    --> ⊢ oD i j a * (oD k l b * ∫ (x : Space) (y : Space), hg a x * hg b y / ‖x - y‖) = eri a b * (oD i j a * oD k l b)
    unfold hg; rw [hermiteGauss_repulsion (pep H ha) (pep H hb)]; simp only [eri,kP,kQ,fbe,add_zero,hc0,Pi.zero_apply,PiLp.sub_apply,Fin.val_zero,Fin.val_one,Fin.val_two]; /-> ⊢ oD i j a * (oD k l b * (2 * π ^ 2 * √(π / (pe a + pe b)) / (pe a * pe b) * ((-1) ^ 0 * boys 0 (pe a * pe b / (pe a + pe b) * ((pc a 0 - pc b 0) ^ 2 + (pc a 1 - pc b 1) ^ 2 + (pc a 2 - pc b 2) ^ 2))))) = 2 * π ^ 2 * √(π / (pe a + pe b)) / (pe a * pe b) * boys 0 (pe a * pe b / (pe a + pe b) * ((pc a 0 - pc b 0) ^ 2 + (pc a 1 - pc b 1) ^ 2 + (pc a 2 - pc b 2) ^ 2)) * (oD i j a * oD k l b) -/ ring
  have s (i j) : rep (orb i*orb j) (orb j*orb i)=rep (orb i*orb j) (orb i*orb j) := by rw [mul_comm (orb j)]
  rw [sum_congr rfl fun i _ => sum_congr rfl fun j _ => s i j,tri (fun i j => rep (orb i*orb j) (orb i*orb j)) _ (fun a b => by simp only [mul_comm]),Etwo,← tri two _ (fun a b => by
    --> a b : ℕ  ⊢ two a b = two b a
    unfold two; congr 1
    --> ⊢ eri a b = eri b a
    · simp only [eri,add_comm (pe a),mul_comm (pe a),sub_sq_comm (pc a _)]
    --> ⊢ 2 * oR a * oR b - ∑ i ∈ range 9, (oE a i i * oE b i i + 2 * ∑ j ∈ range i, oE a i j * oE b i j) = 2 * oR b * oR a - ∑ i ∈ range 9, (oE b i i * oE a i i + 2 * ∑ j ∈ range i, oE b i j * oE a i j)
    · simp only [mul_comm (oE a _ _)]; ring),← sum_product' (range nP)]
  --> ⊢ … - ∑ a ∈ range 9, (rep (orb a * orb a) (orb a * orb a) + 2 * ∑ b ∈ range a, rep (orb a * orb b) (orb a * orb b)) = ∑ x ∈ range nP ×ˢ range nP, two x.1 x.2
  simp only [e]; generalize range nP ×ˢ range nP=S
  --> S : Finset (ℕ × ℕ)
  --> ⊢ 2 * ∑ x ∈ range 9, ∑ x_1 ∈ range 9, ∑ p ∈ S, eri p.1 p.2 * (oD x x p.1 * oD x_1 x_1 p.2) - ∑ x ∈ range 9, (∑ p ∈ S, eri p.1 p.2 * (oD x x p.1 * oD x x p.2) + 2 * ∑ x_1 ∈ range x, ∑ p ∈ S, eri p.1 p.2 * (oD x x_1 p.1 * oD x x_1 p.2)) = ∑ x ∈ S, two x.1 x.2
  simp only [sum_comm (t:=S),mul_sum S,← sum_add_distrib (s:=S),← sum_sub_distrib (s:=S)]
  --> ⊢ ∑ x ∈ S, (2 * ∑ x_1 ∈ range 9, ∑ x_2 ∈ range 9, eri x.1 x.2 * (oD x_1 x_1 x.1 * oD x_2 x_2 x.2) - ∑ x_1 ∈ range 9, (eri x.1 x.2 * (oD x_1 x_1 x.1 * oD x_1 x_1 x.2) + 2 * ∑ x_2 ∈ range x_1, eri x.1 x.2 * (oD x_1 x_2 x.1 * oD x_1 x_2 x.2))) = ∑ x ∈ S, two x.1 x.2
  refine sum_congr rfl fun p _ => ?_
  --> p : ℕ × ℕ;  x✝ : p ∈ S
  --> ⊢ 2 * ∑ x ∈ range 9, ∑ x_1 ∈ range 9, eri p.1 p.2 * (oD x x p.1 * oD x_1 x_1 p.2) - ∑ x ∈ range 9, (eri p.1 p.2 * (oD x x p.1 * oD x x p.2) + 2 * ∑ x_1 ∈ range x, eri p.1 p.2 * (oD x x_1 p.1 * oD x x_1 p.2)) = two p.1 p.2
  simp only [two,oE,oR,sum_range_succ,sum_range_zero]; ring
lemma onee : ∑ i∈range 9, form₁ vn (orb i) (orb i)=Ekin+Eatt := by
  have w : Weight fun _ : Space => (0:ℝ) := by fun_prop
  --> w : Weight fun x => 0
  have e (i) (h : i∈range 9) : form₁ vn (orb i) (orb i)=form₁ (fun _ => 0) (orb i) (orb i)+∫ x, vn x*(orb i x*orb i x) := by
    have t := (orbs H).trial i (mem_range.1 h)
    --> t : Trial (orb i)
    simp [form₁_eq vnw t t,form₁_eq w t t]
  --> e : ∀ i ∈ range 9, form₁ vn (orb i) (orb i) = form₁ (fun x => 0) (orb i) (orb i) + ∫ (x : Space), vn x * (orb i x * orb i x)
  rw [sum_congr rfl e,sum_add_distrib,pot H vnw]; refine congrArg₂ _ (sum_congr rfl fun i _ => ?_) (sum_congr rfl fun a ha => ?_)
  --> i : ℕ;  x✝ : i ∈ range 9
  --> ⊢ form₁ (fun x => 0) (orb i) (orb i) = ∑ p ∈ range nB, ∑ q ∈ range nB, oU i p * oT p q * oU i q
  · have t := fun p h => bst H p (mem_range.1 h)
    --> t : ∀ p ∈ range nB, Trial (bs p)
    refine (form₁_sum_sum w _ _ (oU i) (oU i) t t).trans (sum_congr rfl fun p hp => sum_congr rfl fun q hq => ?_)
    --> p : ℕ;  hp : p ∈ range nB;  q : ℕ;  hq : q ∈ range nB
    --> ⊢ oU i p * form₁ (fun x => 0) (bs p) (bs q) * oU i q = oU i p * oT p q * oU i q
    rw [form₁_eq w (t p hp) (t q hq)]
    --> ⊢ oU i p * (∑ k, (∫ (x : Space), pd (unit k) (bs p) x * pd (unit k) (bs q) x) / 2 + ∫ (x : Space), 0 * (bs p x * bs q x)) * oU i q = oU i p * oT p q * oU i q
    simp only [bs,gto_slopes (add_pos (H.1 p (mem_range.1 hp)) (H.1 q (mem_range.1 hq))),oT,sum_range,prod_range,zero_mul,integral_zero,add_zero,Fin.val_inj,Pi.zero_apply]
  --> a : ℕ;  ha : a ∈ range nP
  --> ⊢ oR a * ∫ (x : Space), vn x * hg a x = oR a * -∑ n ∈ range 5, nuZ n * att a (nuP n)
  · have := hgr H a ha
    --> this : Rapid (hg a)
    simp only [vn,neg_mul,sum_mul,mul_assoc,integral_neg]
    --> ⊢ oR a * -∫ (a_1 : Space), ∑ x ∈ range 5, nuZ x * (1 / ‖a_1 - ax (nuP x)‖ * hg a a_1) = …
    rw [integral_finsetSum _ fun _ _ => by fun_prop]
    --> ⊢ oR a * -∑ i ∈ range 5, ∫ (a_1 : Space), nuZ i * (1 / ‖a_1 - ax (nuP i)‖ * hg a a_1) = …
    simp only [integral_const_mul,hg,hermiteGauss_coulomb (pep H ha),hc0]; /-> ⊢ oR a * -∑ i ∈ range 5, nuZ i * (2 * π / pe a * boys 0 (pe a * (((WithLp.toLp 2 fun k => pc a ↑k) - ax (nuP i)).ofLp 0 ^ 2 + ((WithLp.toLp 2 fun k => pc a ↑k) - ax (nuP i)).ofLp 1 ^ 2 + ((WithLp.toLp 2 fun k => pc a ↑k) - ax (nuP i)).ofLp 2 ^ 2))) = … -/ simp [att,ax]
lemma ste {a s} (ha : a∈range nP) (hs : s<400) : ∫ x, strip s x*hg a x=stI a s := by
  obtain ⟨u,v,-⟩ := H.2.2.2.2.1 s hs
  --> u : sx s < sx (s + 1);  v : 0 < sy s
  let g (k : ℕ) (x : ℝ) := exp (-pe a*(pc a k-x)^2)
  let f : Fin 3 → ℝ → ℝ := ![(Set.Ioc (sx s) (sx (s+1))).indicator (g 0),(Set.Ioc (-sy s) (sy s)).indicator (g 1),g 2]
  have e (x : Space) : strip s x*hg a x=∏ k, f k (x k) := by
    have : hg a x=g 0 (x 0)*g 1 (x 1)*g 2 (x 2) := by simp [hg,hermiteGauss_zero,g,← exp_add,EuclideanSpace.norm_sq_eq,Fin.sum_univ_three]; /-> ⊢ -(pe a * ((pc a 0 - x.ofLp 0) ^ 2 + (pc a 1 - x.ofLp 1) ^ 2 + (pc a 2 - x.ofLp 2) ^ 2)) = -(pe a * (pc a 0 - x.ofLp 0) ^ 2) + -(pe a * (pc a 1 - x.ofLp 1) ^ 2) + -(pe a * (pc a 2 - x.ofLp 2) ^ 2) -/ ring
    by_cases p : x 0∈Set.Ioc (sx s) (sx (s+1)) <;> by_cases q : x 1∈Set.Ioc (-sy s) (sy s) <;> simp [this,strip,Fin.prod_univ_three,f,-Set.mem_Ioc,p,q]
  simp only [e]
  --> ⊢ ∫ (x : Space), ∏ x_1, f x_1 (x.ofLp x_1) = stI a s
  refine ((PiLp.volume_preserving_ofLp (Fin 3)).integral_comp (MeasurableEquiv.toLp 2 _).symm.measurableEmbedding (fun x => ∏ k, f k (x k))).trans ?_
  --> ⊢ ∫ (y : Fin 3 → ℝ), ∏ k, f k (y k) ∂volume = stI a s
  rw [integral_fintype_prod_volume_eq_prod,Fin.prod_univ_three,stI,← gIe _ (pep H ha) u.le,← gIe _ (pep H ha) (by linarith),← integral_indicator measurableSet_Ioc,← integral_indicator measurableSet_Ioc,← integral_gaussian,← integral_sub_left_eq_self (fun x : ℝ => exp (-pe a*x^2)) volume (pc a 2)]; /-> ⊢ ((∫ (x : ℝ), f 0 x) * ∫ (x : ℝ), f 1 x) * ∫ (x : ℝ), f 2 x = ((∫ (x : ℝ), (Set.Ioc (sx s) (sx (s + 1))).indicator (fun x => rexp (-pe a * (pc a 0 - x) ^ 2)) x) * ∫ (x : ℝ), (Set.Ioc (-sy s) (sy s)).indicator (fun x => rexp (-pe a * (pc a 1 - x) ^ 2)) x) * ∫ (x : ℝ), rexp (-pe a * (pc a 2 - x) ^ 2) -/ rfl
lemma final (G : L.Facts) {l u : ℝ} (h : l<ELow ∧ ELow<u ∧ Enn+2*(Ekin+Eatt)+Etwo+(slo^2/2+u-ELow)*(18-2*Nin)<u) : Claim l ∧ ¬Claim u := by
  have o := orbs H
  --> o : Orbitals 9 orb
  obtain ⟨t,p,n⟩ := occupy_spec (N:=18) o o rfl
  --> t : Trial (occupy 18 9 orb orb);  p : Pauli 9 (occupy 18 9 orb orb)
  --> n : ∫ (x : Config 18), occupy 18 9 orb orb x ^ 2 = 1
  have K := H.2.2.2.2.1
  --> K : ∀ s < 400, sx s < sx (s + 1) ∧ 0 < sy s ∧ sx s ^ 2 + sy s ^ 2 < rin ^ 2 ∧ sx (s + 1) ^ 2 + sy s ^ 2 < rin ^ 2
  have R : 0<rin ∧ 0<slo ∧ π/2<slo*(2.2-rin) := by have := H.2.2.2.2.2; /-> this : (0 < rin ∧ 0 < slo ∧ π / 2 < slo * (2.2 - rin)) ∧ True -/ first | exact this | exact this.1
  suffices ELow ≤ quantity ∧ quantity<u from ⟨h.1.le.trans this.1,not_le.2 this.2⟩
  refine wall (lower G) h.2.1.le R.2.1 R.2.2 t p (w:=fun x => 1-∑ s∈range 400, strip s x) (by fun_prop) (fun x => ?_) (fun x hx => ?_) ?_
  --> x : Space  ⊢ 0 ≤ 1 - ∑ s ∈ range 400, strip s x
  · simp only [strip,sum_boole,sub_nonneg,Nat.cast_le_one,card_le_one,mem_filter,mem_range]
    --> ⊢ ∀ (a : ℕ), a < 400 ∧ x.ofLp 0 ∈ Set.Ioc (sx a) (sx (a + 1)) ∧ x.ofLp 1 ∈ Set.Ioc (-sy a) (sy a) → ∀ (b : ℕ), b < 400 ∧ x.ofLp 0 ∈ Set.Ioc (sx b) (sx (b + 1)) ∧ x.ofLp 1 ∈ Set.Ioc (-sy b) (sy b) → a = b
    intro a ⟨a1,a2,_⟩ b ⟨b1,b2,_⟩
    --> a : ℕ;  a1 : a < 400;  a2 : x.ofLp 0 ∈ Set.Ioc (sx a) (sx (a + 1))
    --> right✝¹ : x.ofLp 1 ∈ Set.Ioc (-sy a) (sy a);  b : ℕ;  b1 : b < 400
    --> b2 : x.ofLp 0 ∈ Set.Ioc (sx b) (sx (b + 1));  right✝ : x.ofLp 1 ∈ Set.Ioc (-sy b) (sy b)
    exact (uniq (fun s h => (K s h).1) a1 a2.1 b2.2).antisymm (uniq (fun s h => (K s h).1) b1 b2.1 a2.2)
  --> x : Space;  hx : rin ≤ rho x  ⊢ 1 ≤ 1 - ∑ s ∈ range 400, strip s x
  · rw [sum_eq_zero,sub_zero]; intro s hs
    --> s : ℕ;  hs : s ∈ range 400  ⊢ strip s x = 0
    obtain ⟨-,-,a,b⟩ := K s (mem_range.1 hs)
    --> a : sx s ^ 2 + sy s ^ 2 < rin ^ 2;  b : sx (s + 1) ^ 2 + sy s ^ 2 < rin ^ 2
    refine if_neg fun ⟨⟨c,d⟩,e,f⟩ => ?_
    --> x✝ : x.ofLp 0 ∈ Set.Ioc (sx s) (sx (s + 1)) ∧ x.ofLp 1 ∈ Set.Ioc (-sy s) (sy s);  c : sx s < x.ofLp 0
    --> d : x.ofLp 0 ≤ sx (s + 1);  e : -sy s < x.ofLp 1;  f : x.ofLp 1 ≤ sy s  ⊢ False
    have := (le_sqrt' R.1).1 hx
    --> this : rin ^ 2 ≤ x.ofLp 0 ^ 2 + x.ofLp 1 ^ 2
    have := sq_le_sq' e.le f
    --> this : x.ofLp 1 ^ 2 ≤ sy s ^ 2
    clear h n R
    rcases le_total 0 (x 0) with k|k <;> nlinarith
  --> ⊢ (molecule 18 9 nuclei).energy (occupy 18 9 orb orb) + (slo ^ 2 / 2 + u - ELow) * ∫ (x : Config 18), (∑ i, (1 - ∑ s ∈ range 400, strip s (x i))) * occupy 18 9 orb orb x ^ 2 < u * ∫ (x : Config 18), occupy 18 9 orb orb x ^ 2
  have E := (elements_molecule 18 9 nuclei).single o o rfl
  simp only [form_self,vne,neg_neg,enn,sum_sub_distrib] at E
  have M := (elements_mean (N:=18) (V:=fun x => ∑ i, (1-∑ s∈range 400, strip s (x i))) (c:=18) (v:=fun x => -∑ s∈range 400, strip s x) (w:=fun _ _ => 0) ⟨fun x => by simp [sub_eq_add_neg,sum_add_distrib],fun _ _ => rfl,by fun_prop,fun _ _ _ => by fun_prop⟩).single o o rfl
  have S : ∑ i∈range 9, ∫ x, (∑ s∈range 400, strip s x)*(orb i x*orb i x)=Nin := by
    simp only [sum_mul]
    --> ⊢ ∑ x ∈ range 9, ∫ (x_1 : Space), ∑ i ∈ range 400, strip i x_1 * (orb x x_1 * orb x x_1) = Nin
    rw [sum_congr rfl fun i hi => integral_finsetSum _ fun s _ => by have := o.trial i (mem_range.1 hi); exact stint s _ this,sum_comm]
    --> ⊢ ∑ y ∈ range 400, ∑ x ∈ range 9, ∫ (a : Space), strip y a * (orb x a * orb x a) ∂volume = Nin
    refine sum_congr rfl fun s hs => ?_
    --> s : ℕ;  hs : s ∈ range 400
    --> ⊢ ∑ x ∈ range 9, ∫ (a : Space), strip s a * (orb x a * orb x a) ∂volume = ∑ a ∈ range nP, oR a * stI a s
    rw [pot H (strips s).weight]; /-> ⊢ ∑ a ∈ range nP, oR a * ∫ (x : Space), strip s x * hg a x = ∑ a ∈ range nP, oR a * stI a s -/ exact sum_congr rfl fun a ha => by rw [ste H ha (mem_range.1 hs)]
  simp only [neg_mul,integral_neg,sum_neg_distrib,S,mul_zero,integral_zero,sub_self,sum_const_zero] at M
  --> M : ∫ (x : Config 18), (∑ i, (1 - ∑ s ∈ range 400, strip s (x i))) * (occupy 18 9 orb orb x * occupy 18 9 orb orb x) = 18 + -Nin + -Nin + (0 + 0 + 0 + 0) / 2
  simp only [← sq] at M
  --> M : ∫ (x : Config 18), … * occupy 18 9 orb orb x ^ 2 = …
  rw [n,M,E]
  have T := twoe H; unfold rep at T
  --> T : (2 * ∑ i ∈ range 9, ∑ j ∈ range 9, ∫ (x : Space) (y : Space), (orb i * orb i) x * (orb j * orb j) y / ‖x - y‖) - ∑ i ∈ range 9, ∑ j ∈ range 9, ∫ (x : Space) (y : Space), (orb i * orb j) x * (orb j * orb i) y / ‖x - y‖ = Etwo
  --> ⊢ (long)
  linarith [onee H,h.2.2]
end W
end
end

-- Module Main
def Main.Facts : Prop :=
  (((-(99.526 : ℝ)) < (Numerics.«ELow»)) ∧ ((Numerics.«ELow» < (-(83.98 : ℝ))) ∧ (((((Numerics.«Enn» + ((2 : ℝ) * (Numerics.«Ekin» + Numerics.«Eatt»))) + Numerics.«Etwo») + ((((((Numerics.«slo») ^ (2 : ℕ)) / (2 : ℝ)) + (-(83.98 : ℝ))) - Numerics.«ELow») * ((18 : ℝ) - ((2 : ℝ) * Numerics.«Nin»))))) < (-(83.98 : ℝ))))) ∧
  True
theorem Facts.L (h : _root_.Facts) : L.Facts := …  -- left out, as it's much like another proof
theorem Facts.U (h : _root_.Facts) : U.Facts := …  -- left out, as it's much like another proof
theorem Facts.Main (h : _root_.Facts) : Main.Facts :=
  ⟨h.2.2.2.2.2.2.2.2.2.2.2.2.2.2.2.1, trivial⟩
section
theorem main : Facts → Claim (-99.526) ∧ ¬Claim (-83.98) := fun h => W.final h.U h.L (by have k := h.Main; /-> k : Main.Facts  ⊢ -99.526 < Numerics.ELow ∧ Numerics.ELow < -83.98 ∧ Numerics.Enn + 2 * (Numerics.Ekin + Numerics.Eatt) + Numerics.Etwo + (Numerics.slo ^ 2 / 2 + -83.98 - Numerics.ELow) * (18 - 2 * Numerics.Nin) < -83.98 -/ first | exact k | exact k.1)
end
```
